# Energy of the molecule C₂H₅NO (SMILES CC=NO): bounds proved in Lean

## Problem

I want rigorous lower and upper bounds on the ground-state energy of the molecule C₂H₅NO (SMILES CC=NO), in hartree. It has 32 electrons, whose total spin is free. The Hamiltonian is the nonrelativistic Coulomb one, with fixed point nuclei, and the energy includes their repulsion. The Lean file below gives their positions in bohr.

## Result

The exact value is between -475.634573 and -207.01067. The bounds differ by 56% of the size of the lower one.

## The claim in Lean 4

```lean
import Mathlib

open MeasureTheory

abbrev Space := EuclideanSpace ℝ (Fin 3)

/-- `N` quantum particles: their masses, their potential energy, and a condition on their wave function. -/
structure Particles (N : ℕ) where
  mass : Fin N → ℝ
  potential : (Fin N → Space) → ℝ
  Allowed : ((Fin N → Space) → ℝ) → Prop

def Particles.IsState {N : ℕ} (S : Particles N) (ψ : (Fin N → Space) → ℝ) : Prop :=
  ContDiff ℝ (⊤ : ℕ∞) ψ ∧ HasCompactSupport ψ ∧ S.Allowed ψ ∧ ∫ x, ψ x ^ 2 = 1

noncomputable def kinetic {N : ℕ} (mass : Fin N → ℝ) (ψ : (Fin N → Space) → ℝ)
    (x : Fin N → Space) : ℝ :=
  ∑ i, ∑ k, fderiv ℝ ψ x (Pi.single i (EuclideanSpace.single k 1)) ^ 2 / (2 * mass i)

noncomputable def Particles.energy {N : ℕ} (S : Particles N) (ψ : (Fin N → Space) → ℝ) : ℝ :=
  ∫ x, (kinetic S.mass ψ x + S.potential x * ψ x ^ 2)

noncomputable def Particles.groundEnergy {N : ℕ} (S : Particles N) : ℝ :=
  sInf (S.energy '' {ψ | S.IsState ψ})

/-- The Pauli principle for electrons, of which the first `up` have spin up and the rest spin down. -/
def Pauli {N : ℕ} (up : ℕ) (ψ : (Fin N → Space) → ℝ) : Prop :=
  ∀ i j : Fin N, i ≠ j → (i.val < up ↔ j.val < up) → ∀ x, ψ (x ∘ Equiv.swap i j) = -ψ x

/-- The Coulomb energy of electrons at `x`, among nuclei given as (charge, position). -/
noncomputable def coulomb {N : ℕ} (nuclei : List (ℝ × Space)) (x : Fin N → Space) : ℝ :=
  ∑ i, ((∑ j ∈ Finset.Iio i, 1 / ‖x i - x j‖) - (nuclei.map fun n => n.1 / ‖x i - n.2‖).sum)

/-- The Coulomb repulsion of the nuclei, with each pair counted once. -/
noncomputable def nuclearRepulsion : List (ℝ × Space) → ℝ
  | [] => 0
  | n :: rest => (rest.map fun m => n.1 * m.1 / ‖n.2 - m.2‖).sum + nuclearRepulsion rest

/-- `N` electrons, `up` of them with spin up, among fixed nuclei. -/
noncomputable def molecule (N up : ℕ) (nuclei : List (ℝ × Space)) : Particles N where
  mass _ := 1
  potential x := coulomb nuclei x + nuclearRepulsion nuclei
  Allowed := Pauli up

/-- The same particles, with a further condition on their wave function. -/
def Particles.restrict {N : ℕ} (S : Particles N) (P : ((Fin N → Space) → ℝ) → Prop) : Particles N :=
  { S with Allowed := fun ψ => S.Allowed ψ ∧ P ψ }

/-- The same particles, with `V` added to their potential energy. -/
def Particles.perturb {N : ℕ} (S : Particles N) (V : (Fin N → Space) → ℝ) : Particles N :=
  { S with potential := fun x => S.potential x + V x }

/-- The energy levels, by the min-max principle. They are counted from 0, with multiplicity. -/
noncomputable def Particles.level {N : ℕ} (S : Particles N) (k : ℕ) : ℝ :=
  sInf {E | ∃ ψ : Fin (k + 1) → (Fin N → Space) → ℝ, ∀ c : Fin (k + 1) → ℝ, ∑ a, c a ^ 2 = 1 →
    S.IsState (∑ a, c a • ψ a) ∧ S.energy (∑ a, c a • ψ a) ≤ E}

noncomputable def mean {N : ℕ} (f ψ : (Fin N → Space) → ℝ) : ℝ :=
  ∫ x, f x * ψ x ^ 2

/-- The value of `A` in the ground state, or its least value if there are several: the lower limit of
`A ψ` as the energy of `ψ` tends to the lowest. -/
noncomputable def Particles.groundValue {N : ℕ} (S : Particles N) (A : ((Fin N → Space) → ℝ) → ℝ) : ℝ :=
  sSup {a | ∃ ε > 0, ∀ ψ, S.IsState ψ → S.energy ψ ≤ S.groundEnergy + ε → a ≤ A ψ}

noncomputable def nuclei : List (ℝ × Space) :=
  [(6, !₂[0, 0.933, 2.778]), (6, !₂[0, -1.264, 1.018]), (7, !₂[0, -1.255, -1.363]),
   (8, !₂[0, 1.102, -2.552]), (1, !₂[0.031, 2.692, 1.719]), (1, !₂[-1.682, 0.872, 3.962]),
   (1, !₂[1.647, 0.838, 4.009]), (1, !₂[0, -3.142, 1.828]), (1, !₂[0.001, 0.693, -4.332])]

noncomputable def quantity : ℝ :=
  (molecule 32 16 nuclei).groundEnergy

def Claim (bound : ℝ) : Prop :=
  bound ≤ quantity
```

## Numerical facts

These assertions were checked in ball arithmetic. The proof assumes them, as the proposition `Facts` about exact real numbers, with their definitions in the namespace `Numerics`. A body of `...` stands for an array in the certificate.

```python
bits = 128
def ex(i:Nat)->Real: ...
def ce(i:Nat,j:Nat)->Real: ...
def vv(i:Nat,j:Nat)->Real: ...
def tt(i:Nat)->Real: ...
def cc(i:Nat)->Real: ...
def bb(i:Nat,j:Nat,k:Nat)->Real: ...
def dd(i:Nat,j:Nat,k:Nat)->Real: ...
def de(i:Nat)->Real: ...
def mu()->Real: ...
def pp(i:Nat,j:Nat)->Real: ...
def rad(i:Nat)->Real: ...
def ZZ(a:Nat)->Real:
    return (6) if a==0 else (6) if a==1 else (7) if a==2 else (8) if a==3 else (1) if a==4 else (1) if a==5 else (1) if a==6 else (1) if a==7 else (1)
def XX(a:Nat,k:Nat)->Real:
    return ((0) if k==0 else (0.933) if k==1 else (2.778)) if a==0 else ((0) if k==0 else (-1.264) if k==1 else (1.018)) if a==1 else ((0) if k==0 else (-1.255) if k==1 else (-1.363)) if a==2 else ((0) if k==0 else (1.102) if k==1 else (-2.552)) if a==3 else ((0.031) if k==0 else (2.692) if k==1 else (1.719)) if a==4 else ((-1.682) if k==0 else (0.872) if k==1 else (3.962)) if a==5 else ((1.647) if k==0 else (0.838) if k==1 else (4.009)) if a==6 else ((0) if k==0 else (-3.142) if k==1 else (1.828)) if a==7 else ((0.001) if k==0 else (0.693) if k==1 else (-4.332))
def ov(x:Real,y:Real,z:Real)->Real:
    return sqrt(pi/(x+y))**3*exp(-(x*y/(x+y))*z)
def DD(a:Nat,b:Nat)->Real:
    return sum((XX(a,k)-XX(b,k))**2 for k in range(3))
def ww(x:Real)->Real:
    return sum(cc(k)*ov(tt(k),tt(k),x**2) for k in range(24))
def ph(a:Nat,x:Real)->Real:
    return sum(cc(k)*sum(dd(k,a,m)*ov(tt(k),bb(k,a,m),x**2) for m in range(5)) for k in range(24))
@table(24,9,5)
def fa1(k:Nat,a:Nat,m:Nat)->Real:
    return sqrt(pi/(tt(k)+bb(k,a,m)))**3
@table(24,9,5)
def fa2(k:Nat,a:Nat,m:Nat)->Real:
    return -(tt(k)*bb(k,a,m)/(tt(k)+bb(k,a,m)))
def fa3(a:Nat,x:Real)->Real:
    return sum(cc(k)*sum(dd(k,a,m)*(fa1(k,a,m)*exp(fa2(k,a,m)*x)) for m in range(5)) for k in range(24))
def gr(i:Nat)->Real:
    return exp(i/25000)-1
def rr(a:Nat,i:Nat)->Real:
    return i*rad(a)/20000
@table(9,20000)
def pv(a:Nat,i:Nat)->Real:
    return ph(a,rr(a,i+1))+de(a)+mu()
def ss(k:Nat)->Real:
    return sum(dd(k,a,m)*dd(k,b,l)*ov(bb(k,a,m),bb(k,b,l),DD(a,b)) for a in range(9) for m in range(5) for b in range(9) for l in range(5))
en=sum((ZZ(a)*ZZ(b)/sqrt(DD(a,b)) if a<b else 0) for a in range(9) for b in range(9))
assert all(0<tt(k) and 0<=cc(k) and all(0<bb(k,a,m) and 0<=dd(k,a,m) for a in range(9) for m in range(5)) for k in range(24))
assert all(gr(i+1)*ww(gr(i))<=1 for i in range(400000)) and sum(cc(k)*sqrt(pi/(tt(k)+tt(k)))**3/(tt(k)/2) for k in range(24))<=gr(400000)
assert all(0<rad(a) and 0<=ZZ(a) and 0<=de(a) and 0<=pp(a,20000) and ZZ(a)<=(rad(a)+gr(400000))*de(a) and all(ZZ(a)<=(rad(a)+gr(i))*(fa3(a,(rad(a)+gr(i+1))**2)+de(a)) for i in range(400000)) for a in range(9))
assert all(2*pp(a,i+j)+ZZ(a)+rr(a,i+k)*((pp(a,i+1)-pp(a,i))/(rr(a,i+1)-rr(a,i))+2*pp(a,i+j)**2-pv(a,i))<=0 for a in range(9) for i in range(20000) for j in range(2) for k in range(2))
assert 0<=mu() and all(a==b or rad(a)+rad(b)<sqrt(DD(a,b)) for a in range(9) for b in range(9))
low=en-16*ww(0)-sum(cc(k)*ss(k) for k in range(24))/2-32*(mu()+sum(de(a) for a in range(9)))
def d2(a:Nat,b:Nat)->Real:
    return sum((ce(a,k)-ce(b,k))**2 for k in range(3))
@table(86,86)
def SS(a:Nat,b:Nat)->Real:
    return ov(ex(a),ex(b),d2(a,b))
@table(16,86)
def UU(i:Nat,c:Nat)->Real:
    return vv(i,c)-sum((sum(vv(i,a)*UU(j,b)*SS(a,b) for a in range(86) for b in range(86))/sum(UU(j,a)*UU(j,b)*SS(a,b) for a in range(86) for b in range(86))*UU(j,c) if j<i else 0) for j in range(16))
@table(16)
def NN(i:Nat)->Real:
    return sum(UU(i,a)*UU(i,b)*SS(a,b) for a in range(86) for b in range(86))
def CC(i:Nat,a:Nat)->Real:
    return UU(i,a)/sqrt(NN(i))
@table(86,86)
def PP(a:Nat,b:Nat)->Real:
    return sum(CC(i,a)*CC(i,b) for i in range(16))
def KK(a:Nat,b:Nat)->Real:
    return exp(-(ex(a)*ex(b)/(ex(a)+ex(b)))*d2(a,b))
@table(86,86,3)
def QQ(a:Nat,b:Nat,k:Nat)->Real:
    return (ex(a)*ce(a,k)+ex(b)*ce(b,k))/(ex(a)+ex(b))
sp=2/sqrt(pi)
def bo(x:Real,y:Real)->Real:
    return sp*(sqrt(x)*boys(0,x*y))
def TT(a:Nat,b:Nat)->Real:
    return SS(a,b)*sum(2*(ex(a)*ex(b)/(ex(a)+ex(b)))-4*(ex(a)*ex(b)/(ex(a)+ex(b)))**2*(ce(a,k)-ce(b,k))**2 for k in range(3))
def VV(a:Nat,b:Nat)->Real:
    return sum(ZZ(c)*(SS(a,b)*bo(ex(a)+ex(b),sum((QQ(a,b,k)-XX(c,k))**2 for k in range(3)))) for c in range(9))
def GG(a:Nat,b:Nat,c:Nat,d:Nat)->Real:
    return SS(a,b)*SS(c,d)*bo((ex(a)+ex(b))*(ex(c)+ex(d))/((ex(a)+ex(b))+(ex(c)+ex(d))),sum((QQ(a,b,k)-QQ(c,d,k))**2 for k in range(3)))
def fa4(a:Nat,c:Nat)->Real:
    return sum((2*PP(a,b)*PP(c,d)-PP(a,d)*PP(c,b))*GG(a,b,c,d) for b in range(86) for d in range(86))
upp=en+sum(PP(a,b)*TT(a,b) for a in range(86) for b in range(86))-2*sum(PP(a,b)*VV(a,b) for a in range(86) for b in range(86))+sum((2*fa4(a,c) if a<c else fa4(a,c) if a==c else 0) for a in range(86) for c in range(86))
assert all(0<ex(a) for a in range(86)) and all(0<NN(i) for i in range(16))
assert -475.634573<=show(low) and show(upp)< -207.01067
```

The certificate's arrays, by value or by size: ex: 86; ce: 86 × 3; vv: 16 × 86; tt: 24; cc: 24; bb: 24 × 9 × 5; dd: 24 × 9 × 5; de: 9; mu = 3.033771403756157; pp: 9 × 20001; rad = [1.45, 1.25, 1.13, 1.2, 0.6, 0.6, 0.6, 0.79, 0.62].

The calls to `show` printed:

```text
[-475.6345720206761942947644 +/- 6.01e-24]
[-207.0106814709441379466298 +/- 2.48e-16]
```

## Proof

Comments that start with `-->` or `/->` are Lean's own output: what is new in the first goal and its hypotheses before the next tactic, apart from very long entries. In them, … is a subterm that hasn't changed since that goal or hypothesis was last shown.

```lean
noncomputable section
open Real Finset Numerics
section
variable {α β ι:Type} [MeasureSpace α] [MeasureSpace β] {f g:α→ℝ} {v w:ℝ}
structure Has (f:α→ℝ) (v:ℝ):Prop where
 i:Integrable f
 e:∫ x,f x=v
lemma Has.to (h:Has f v) (a:∀x,f x=g x) (b:v=w):Has g w := by rwa [←funext a,←b]
lemma Has.add (h:Has f v) (k:Has g w):Has (fun x=>f x+g x) (v+w) := ⟨h.i.add k.i,by rw [integral_add h.i k.i,h.e,k.e]⟩
lemma Has.sub (h:Has f v) (k:Has g w):Has (fun x=>f x-g x) (v-w) := ⟨h.i.sub k.i,by rw [integral_sub h.i k.i,h.e,k.e]⟩
lemma Has.mul (h:Has f v) (c:ℝ):Has (fun x=>c*f x) (c*v) := ⟨h.i.const_mul c,by rw [integral_const_mul,h.e]⟩
lemma hsum (s:Finset ι) {f:ι→α→ℝ} {v:ι→ℝ} (h:∀i∈s,Has (f i) (v i)):Has (fun x=>∑i∈s,f i x) (∑i∈s,v i) :=
 ⟨integrable_finset_sum _ fun i a=>(h i a).i,by rw [integral_finset_sum _ fun i a=>(h i a).i];/-> ⊢ ∑ i ∈ s, ∫ (a : α), f i a = ∑ i ∈ s, v i -/ exact sum_congr rfl fun i a=>(h i a).e⟩
lemma Has.mp (h:Has f v) {e:β≃ᵐα} (m:MeasurePreserving e):Has (fun x=>f (e x)) v :=
 ⟨m.integrable_comp_of_integrable h.i,(m.integral_comp' f).trans h.e⟩
lemma hpi [SigmaFinite (volume:Measure α)] [Fintype ι] {f:ι→α→ℝ} {v:ι→ℝ} (h:∀i,Has (f i) (v i)):Has (fun x:ι→α=>∏i,f i (x i)) (∏i,v i) := …  -- left out, as it's much like another proof
variable [SigmaFinite (volume:Measure α)] [SigmaFinite (volume:Measure β)]
lemma Has.pr {g:β→ℝ} (h:Has f v) (k:Has g w):Has (fun x:α×β=>f x.1*g x.2) (v*w) := ⟨h.i.mul_prod k.i,by rw [←h.e,←k.e];/-> ⊢ ∫ (x : α × β), f x.1 * g x.2 = (∫ (x : α), f x) * ∫ (x : β), g x -/ exact integral_prod_mul f g⟩
lemma ton {F:α×β→ℝ} (m:Measurable F) (p:∀x,0≤F x) (h:∀x,Has (fun y=>F (x,y)) (f x)) (k:Has f v):Has F v := by
 have i:Integrable F (volume.prod volume) := (integrable_prod_iff m.aestronglyMeasurable).2 ⟨.of_forall fun x=>(h x).i,by simpa only [norm_of_nonneg (p _),(h _).e] using k.i⟩
 exact ⟨i,(integral_prod F i).trans (by simp only [(h _).e,k.e])⟩
lemma Has.sw {F:α×β→ℝ} (h:Has F v):Has (fun y=>∫x,F (x,y)) v := ⟨h.i.integral_prod_right,(integral_prod_symm F h.i).symm.trans h.e⟩
lemma hbo {p:ℝ} (hp:0<p) (d:ℝ):Has ((Set.Ioi 0).indicator fun t:ℝ=>√(p/(p+t^2))^3*exp (-(p*t^2/(p+t^2))*d)) (√p*boys 0 (p*d)) := by
 let B:=fun u:ℝ=>∫s in 0..u,exp (-(p*d)*s^2)
 have b u:HasDerivAt B (exp (-(p*d)*u^2)) u := (Continuous.integral_hasStrictDerivAt (f:=fun s=>exp (-(p*d)*s^2)) (by fun_prop) 0 u).hasDerivAt
 have D (t:ℝ):HasDerivAt (fun t=>√p*B (t/√(p+t^2))) (√(p/(p+t^2))^3*exp (-(p*t^2/(p+t^2))*d)) t := by
  have q:0<p+t^2:=by positivity
  have q':=sqrt_pos.2 q
  --> q' : 0 < √(p + t ^ 2)
  refine (((b _).comp t ((hasDerivAt_id' t).fun_div (((hasDerivAt_pow 2 t).const_add p).sqrt q.ne') q'.ne')).const_mul √p).congr_deriv ?_
  --> ⊢ √p * (rexp (-(p * d) * (t / √(p + t ^ 2)) ^ 2) * ((1 * √(p + t ^ 2) - t * (↑2 * t ^ (2 - 1) / (2 * √(p + t ^ 2)))) / √(p + t ^ 2) ^ 2)) = √(p / (p + t ^ 2)) ^ 3 * …
  rw [show -(p*d)*(t/√(p+t^2))^2= -(p*t^2/(p+t^2))*d by rw [div_pow,sq_sqrt q.le];ring,sqrt_div hp.le]
  --> ⊢ √p * (… * ((1 * √(p + t ^ 2) - t * (↑2 * t ^ (2 - 1) / (2 * √(p + t ^ 2)))) / √(p + t ^ 2) ^ 2)) = (√p / √(p + t ^ 2)) ^ 3 * rexp (-(p * t ^ 2 / (p + t ^ 2)) * d)
  norm_num;field_simp;rw [sq_sqrt q.le,sq_sqrt hp.le];/-> ⊢ p + t ^ 2 - t ^ 2 = p -/ ring
 have l:Filter.Tendsto (fun t:ℝ=>t/√(p+t^2)) .atTop (nhds 1) := by
  have h:=(((Filter.tendsto_atTop_add_const_left _ p (Filter.tendsto_pow_atTop two_ne_zero)).const_div_atTop p).const_sub 1).sqrt
  --> h : Filter.Tendsto (fun x => √(1 - p / (p + x ^ 2))) Filter.atTop (nhds √(1 - 0))
  rw [sub_zero,sqrt_one] at h
  --> h : Filter.Tendsto (fun x => √(1 - p / (p + x ^ 2))) Filter.atTop (nhds 1)
  apply h.congr'
  --> ⊢ (fun x => √(1 - p / (p + x ^ 2))) =ᶠ[Filter.atTop] fun t => t / √(p + t ^ 2)
  filter_upwards [Filter.eventually_gt_atTop 0] with t ht
  --> t : ℝ;  ht : 0 < t  ⊢ √(1 - p / (p + t ^ 2)) = t / √(p + t ^ 2)
  rw [show 1-p/(p+t^2)=t^2/(p+t^2) by field_simp;ring,sqrt_div (sq_nonneg _),sqrt_sq ht.le]
 have L:=((b 1).continuousAt.tendsto.comp l).const_mul √p
 --> L : Filter.Tendsto (fun x => √p * (B ∘ fun t => t / √(p + t ^ 2)) x) Filter.atTop (nhds (√p * B 1))
 constructor
 --> ⊢ Integrable … volume
 · exact (integrable_indicator_iff measurableSet_Ioi).2 (integrableOn_Ioi_deriv_of_nonneg' (fun t _=>D t) (fun t _=>by positivity) L)
 --> ⊢ ∫ (x : ℝ), (Set.Ioi 0).indicator (fun t => …) x = √p * boys 0 (p * d)
 rw [integral_indicator measurableSet_Ioi,integral_Ioi_of_hasDerivAt_of_nonneg' (fun t _=>D t) (fun t _=>by positivity) L]
 --> ⊢ √p * B 1 - √p * B (0 / √(p + 0 ^ 2)) = √p * boys 0 (p * d)
 simp [B,boys]
lemma coul {r:α→ℝ} {p d:ℝ} (hp:0<p) (mf:Measurable f) (mr:Measurable r) (pf:∀x,0≤f x) (pr:∀x,0≤r x)
 (h:∀t:ℝ,Has (fun x=>f x*exp (-t^2*r x^2)) (v*(√(p/(p+t^2))^3*exp (-(p*t^2/(p+t^2))*d)))):Has (fun x=>f x/r x) (v*bo p d) := by
 have k:=ton (F:=fun z:ℝ×α=>if 0<z.1 then f z.2*exp (-z.1^2*r z.2^2) else 0)
  (Measurable.ite (measurableSet_lt measurable_const measurable_fst) (by fun_prop) measurable_const) (fun z=>by have:=pf z.2;/-> z : ℝ × α;  this : 0 ≤ f z.2  ⊢ 0 ≤ if 0 < z.1 then f z.2 * rexp (-z.1 ^ 2 * r z.2 ^ 2) else 0 -/ positivity)
  (fun t=>by
   --> t : ℝ
   --> ⊢ Has (fun y => if 0 < (t, y).1 then f (t, y).2 * rexp (-(t, y).1 ^ 2 * r (t, y).2 ^ 2) else 0) (v * (Set.Ioi 0).indicator (fun t => √(p / (p + t ^ 2)) ^ 3 * rexp (-(p * t ^ 2 / (p + t ^ 2)) * d)) t)
   by_cases a:0<t
   --> a : 0 < t
   · simpa [a] using h t
   --> a : ¬0 < t
   · constructor <;> simp [a]) ((hbo hp d).mul v)
 --> k : Has (fun z => if 0 < z.1 then f z.2 * rexp (-z.1 ^ 2 * r z.2 ^ 2) else 0) (v * (√p * boys 0 (p * d)))
 refine (k.sw.mul sp).to (fun x=>?_) (by unfold bo;/-> ⊢ sp * (v * (√p * boys 0 (p * d))) = v * (sp * (√p * boys 0 (p * d))) -/ ring)
 --> x : α
 --> ⊢ (sp * ∫ (x_1 : ℝ), if 0 < (x_1, x).1 then f (x_1, x).2 * rexp (-(x_1, x).1 ^ 2 * r (x_1, x).2 ^ 2) else 0) = f x / r x
 have e:(fun t:ℝ=>if 0<t then f x*exp (-t^2*r x^2) else 0)=(Set.Ioi 0).indicator fun t=>f x*exp (-r x^2*t^2):=by ext t;/-> t : ℝ  ⊢ (if 0 < t then f x * rexp (-t ^ 2 * r x ^ 2) else 0) = (Set.Ioi 0).indicator (fun t => f x * rexp (-r x ^ 2 * t ^ 2)) t -/ simp [Set.indicator,mul_comm]
 dsimp only
 --> ⊢ (sp * ∫ (x_1 : ℝ), if 0 < x_1 then f x * rexp (-x_1 ^ 2 * r x ^ 2) else 0) = f x / r x
 rw [e,integral_indicator measurableSet_Ioi,integral_const_mul,integral_gaussian_Ioi,sqrt_div pi_pos.le,sqrt_sq (pr x),sp];/-> ⊢ 2 / √π * (f x * (√π / r x / 2)) = f x / r x -/ field_simp
end
def ga (a:ℝ) (A x:Space):=exp (-a*‖x-A‖^2)
lemma ns (x:Space):‖x‖^2=∑k,x k^2:=by simp [EuclideanSpace.norm_sq_eq]
def mid (a b:ℝ) (A B:Space):Space:=WithLp.toLp 2 fun k=>(a*A k+b*B k)/(a+b)
lemma gm {a b:ℝ} (h:0<a+b) (A B x):ga a A x*ga b B x=exp (-(a*b/(a+b))*‖A-B‖^2)*ga (a+b) (mid a b A B) x:=by
 simp only [ga,←exp_add,ns,mid,Fin.sum_univ_three,PiLp.sub_apply];congr 1;field_simp;ring
lemma g0 {a:ℝ} (h:0<a):Has (fun x:ℝ=>exp (-a*x^2)) √(π/a):=⟨integrable_exp_neg_mul_sq h,integral_gaussian a⟩
lemma g2 {a:ℝ} (h:0<a) (b c:ℝ):Has (fun x:ℝ=>(x+b)*(x+c)*exp (-a*x^2)) ((1/(2*a)+b*c)*√(π/a)) := …  -- left out, as it's proved elsewhere
lemma h3 {f:Fin 3→ℝ→ℝ} {v:Fin 3→ℝ} (h:∀i,Has (f i) (v i)) (A:Space):Has (fun x:Space=>∏i,f i (x i-A i)) (∏i,v i):=by
 have k:Has (fun x:Space=>∏i,f i (x i)) _:=(hpi h).mp (EuclideanSpace.volume_preserving_symm_measurableEquiv_toLp (Fin 3))
 --> k : Has (fun x => ∏ i, f i (x.ofLp i)) (∏ i, v i)
 exact k.mp (e:=MeasurableEquiv.subRight A) (measurePreserving_sub_right volume A)
lemma gp (a A x):ga a A x=∏k,exp (-a*(x k-A k)^2):=by simp only [ga,ns,mul_sum,exp_sum,PiLp.sub_apply]
lemma hov {a b:ℝ} (h:0<a+b) (A B):Has (fun x=>ga a A x*ga b B x) (ov a b (‖A-B‖^2)):=
 ((h3 (fun _=>g0 h) (mid a b A B)).mul (exp (-(a*b/(a+b))*‖A-B‖^2))).to (fun x=>by rw [gm h,gp]) (by rw [Fin.prod_const,ov];/-> ⊢ rexp (-(a * b / (a + b)) * ‖A - B‖ ^ 2) * √(π / (a + b)) ^ 3 = √(π / (a + b)) ^ 3 * rexp (-(a * b / (a + b)) * ‖A - B‖ ^ 2) -/ ring)
lemma hkin {a b:ℝ} (h:0<a+b) (A B:Space) (k):Has (fun x:Space=>(-2*a*(x k-A k)*ga a A x)*(-2*b*(x k-B k)*ga b B x)) (ov a b (‖A-B‖^2)*(2*(a*b/(a+b))-4*(a*b/(a+b))^2*(A k-B k)^2)):=by
 let P:=mid a b A B
 have H (i:Fin 3):Has (fun x:ℝ=>(if i=k then (x+(P k-A k))*(x+(P k-B k)) else 1)*exp (-(a+b)*x^2)) ((if i=k then 1/(2*(a+b))+(P k-A k)*(P k-B k) else 1)*√(π/(a+b))):=by
  split_ifs;exact g2 h _ _;/-> h✝ : ¬i = k  ⊢ Has (fun x => 1 * rexp (-(a + b) * x ^ 2)) (1 * √(π / (a + b))) -/ exact (g0 h).mul 1
 have J:=h3 H P
 --> J : Has (fun x => ∏ i, (if i = k then (x.ofLp i - P.ofLp i + (P.ofLp k - A.ofLp k)) * (x.ofLp i - P.ofLp i + (P.ofLp k - B.ofLp k)) else 1) * rexp (-(a + b) * (x.ofLp i - P.ofLp i) ^ 2)) (∏ i, (if i = k then 1 / (2 * (a + b)) + (P.ofLp k - A.ofLp k) * (P.ofLp k - B.ofLp k) else 1) * √(π / (a + b)))
 simp only [prod_mul_distrib,←gp,prod_ite_eq',mem_univ,if_true,Fin.prod_const] at J
 --> J : Has (fun x => (x.ofLp k - P.ofLp k + (P.ofLp k - A.ofLp k)) * (x.ofLp k - P.ofLp k + (P.ofLp k - B.ofLp k)) * ga (a + b) P x) ((1 / (2 * (a + b)) + …) * √(π / (a + b)) ^ 3)
 refine (J.mul (4*a*b*exp (-(a*b/(a+b))*‖A-B‖^2))).to (fun x=>?_) ?_
 --> x : Space
 --> ⊢ 4 * a * b * rexp (-(a * b / (a + b)) * ‖A - B‖ ^ 2) * ((x.ofLp k - P.ofLp k + (P.ofLp k - A.ofLp k)) * (x.ofLp k - P.ofLp k + (P.ofLp k - B.ofLp k)) * ga (a + b) P x) = …
 · linear_combination -4*a*b*(x k-A k)*(x k-B k)*gm h A B x
 --> ⊢ 4 * a * b * rexp (-(a * b / (a + b)) * ‖A - B‖ ^ 2) * ((1 / (2 * (a + b)) + (P.ofLp k - A.ofLp k) * (P.ofLp k - B.ofLp k)) * √(π / (a + b)) ^ 3) = ov a b (‖A - B‖ ^ 2) * …
 simp only [ov,P,mid];field_simp;/-> ⊢ 4 * a * b * (a + b + 2 * (a * A.ofLp k + b * B.ofLp k - (a + b) * A.ofLp k) * (a * A.ofLp k + b * B.ofLp k - (a + b) * B.ofLp k)) = a * b * 2 * ((a + b) * 2 - 4 * a * b * (A.ofLp k - B.ofLp k) ^ 2) -/ ring
lemma hnu {p:ℝ} (h:0<p) (P A):Has (fun x=>ga p P x/‖x-A‖) (√(π/p)^3*bo p (‖P-A‖^2)):=by
 refine coul h (by unfold ga;fun_prop) (by fun_prop) (fun _=>exp_nonneg _) (fun _=>norm_nonneg _) fun t=>(hov (a:=p) (b:=t^2) (by positivity) P A).to (fun _=>rfl) ?_
 --> t : ℝ
 --> ⊢ ov p (t ^ 2) (‖P - A‖ ^ 2) = √(π / p) ^ 3 * (√(p / (p + t ^ 2)) ^ 3 * rexp (-(p * t ^ 2 / (p + t ^ 2)) * ‖P - A‖ ^ 2))
 rw [ov,←mul_assoc,←mul_pow,←sqrt_mul (by positivity)];congr 3;/-> ⊢ π / (p + t ^ 2) = π / p * (p / (p + t ^ 2)) -/ field_simp
lemma her {p q:ℝ} (h:0<p) (k:0<q) (P Q):Has (fun x:Space×Space=>ga p P x.1*ga q Q x.2/‖x.1-x.2‖) (√(π/p)^3*√(π/q)^3*bo (p*q/(p+q)) (‖P-Q‖^2)):=by
 refine coul (by positivity) (by unfold ga;fun_prop) (by fun_prop) (fun _=>by unfold ga;positivity) (fun _=>norm_nonneg _) fun t=>?_
 --> t : ℝ
 --> ⊢ Has (fun x => ga p P x.1 * ga q Q x.2 * rexp (-t ^ 2 * ‖x.1 - x.2‖ ^ 2)) (√(π / p) ^ 3 * √(π / q) ^ 3 * (√(p * q / (p + q) / (p * q / (p + q) + t ^ 2)) ^ 3 * rexp (-(p * q / (p + q) * t ^ 2 / (p * q / (p + q) + t ^ 2)) * ‖P - Q‖ ^ 2)))
 refine ton (by unfold ga;fun_prop) (fun _=>by unfold ga;positivity) (fun x=>((hov (a:=q) (b:=t^2) (by positivity) Q x).mul (ga p P x)).to (fun y=>by simp only [ga,norm_sub_rev y x,mul_assoc]) rfl) ?_
 --> ⊢ Has (fun x => ga p P x * ov q (t ^ 2) (‖Q - x‖ ^ 2)) …
 refine ((hov (a:=p) (b:=q*t^2/(q+t^2)) (by positivity) P Q).mul (√(π/(q+t^2))^3)).to (fun x=>by simp only [ga,ov,norm_sub_rev Q x];ring) ?_
 --> ⊢ √(π / (q + t ^ 2)) ^ 3 * ov p (q * t ^ 2 / (q + t ^ 2)) (‖P - Q‖ ^ 2) = √(π / p) ^ 3 * √(π / q) ^ 3 * …
 simp only [ov,←mul_assoc,←mul_pow]
 --> ⊢ (√(π / (q + t ^ 2)) * √(π / (p + q * t ^ 2 / (q + t ^ 2)))) ^ 3 * rexp (-(p * (q * t ^ 2 / (q + t ^ 2)) / (p + q * t ^ 2 / (q + t ^ 2))) * ‖P - Q‖ ^ 2) = (√(π / p) * √(π / q) * …) ^ 3 * …
 rw [←sqrt_mul (by positivity),←sqrt_mul (by positivity),←sqrt_mul (by positivity)]
 --> ⊢ √(π / (q + t ^ 2) * (π / (p + q * t ^ 2 / (q + t ^ 2)))) ^ 3 * … = √(π / p * (π / q) * …) ^ 3 * …
 congr 3 <;> field_simp <;> ring
lemma one {n} (i:Fin (n+1)) {f:Fin (n+1)→Space→ℝ} {s:Fin (n+1)→ℝ} (h:∀k,Has (f k) (s k)) {g:Space→ℝ} {v} (H:Has g v):Has (fun x:Fin (n+1)→Space=>g (x i)*∏k,f (i.succAbove k) (x (i.succAbove k))) (v*∏k,s (i.succAbove k)):=
 (H.pr (hpi fun k=>h (i.succAbove k))).mp (volume_preserving_piFinSuccAbove (fun _=>Space) i)
lemma two {n} (i:Fin (n+2)) (j:Fin (n+1)) {f:Fin (n+2)→Space→ℝ} {s:Fin (n+2)→ℝ} (h:∀k,Has (f k) (s k)) {g:Space×Space→ℝ} {v} (H:Has g v):Has (fun x:Fin (n+2)→Space=>g (x i,x (i.succAbove j))*∏k,f (i.succAbove (j.succAbove k)) (x (i.succAbove (j.succAbove k)))) (v*∏k,s (i.succAbove (j.succAbove k))):=by
 have a:=(H.pr (hpi fun k=>h (i.succAbove (j.succAbove k)))).mp (volume_preserving_prodAssoc.symm _)
 --> a : Has (fun x => g (MeasurableEquiv.prodAssoc.symm x).1 * ∏ i_1, f (i.succAbove (j.succAbove i_1)) ((MeasurableEquiv.prodAssoc.symm x).2 i_1)) (v * ∏ i_1, s (i.succAbove (j.succAbove i_1)))
 have b:=a.mp (e:=(MeasurableEquiv.refl Space).prodCongr (MeasurableEquiv.piFinSuccAbove (fun _=>Space) j)) ((MeasurePreserving.id volume).prod (volume_preserving_piFinSuccAbove (fun _=>Space) j))
 --> b : Has (fun x => g (MeasurableEquiv.prodAssoc.symm (((MeasurableEquiv.refl Space).prodCongr (MeasurableEquiv.piFinSuccAbove (fun x => Space) j)) x)).1 * ∏ i_1, f (i.succAbove (j.succAbove i_1)) ((MeasurableEquiv.prodAssoc.symm (((MeasurableEquiv.refl Space).prodCongr (MeasurableEquiv.piFinSuccAbove (fun x => Space) j)) x)).2 i_1)) (v * ∏ i_1, s (i.succAbove (j.succAbove i_1)))
 exact b.mp (volume_preserving_piFinSuccAbove (fun _=>Space) i)
abbrev Cf:=Fin 32→Space
def X (a:ℕ):Space:=WithLp.toLp 2 fun k=>XX a k
lemma dX (a b):DD a b=‖X a-X b‖^2:=by simp [DD,ns,X,sum_range]
lemma nuc:nuclei=(List.range 9).map fun a=>(ZZ a,X a):=by
 have h a:X a=!₂[XX a 0,XX a 1,XX a 2]:=by ext k;/-> k : Fin 3  ⊢ (X a).ofLp k = !₂[XX a 0, XX a 1, XX a 2].ofLp k -/ fin_cases k <;> rfl
 norm_num [nuclei,List.range_succ,h,ZZ,XX]
abbrev M:=molecule 32 16 nuclei
lemma pot (x:Cf):M.potential x=∑i,((∑j∈Iio i,1/‖x i-x j‖)-∑a∈range 9,ZZ a/‖x i-X a‖)+en:=by
 show coulomb _ _+_=_
 --> ⊢ coulomb nuclei x + nuclearRepulsion nuclei = …
 rw [nuc];refine congrArg₂ _ rfl ?_
 --> ⊢ nuclearRepulsion (List.map (fun a => (ZZ a, X a)) (List.range 9)) = en
 simp [en,dX,sum_range_succ,List.range_succ,nuclearRepulsion,add_assoc]
section
variable {α:Type} [NormedAddCommGroup α] {f g:α→ℝ}
structure Cc (f:α→ℝ):Prop where
 c:Continuous f
 s:HasCompactSupport f
lemma Cc.sq (h:Cc f):Cc fun x=>f x^2:=⟨h.c.pow 2,h.s.comp_left (g:=fun x:ℝ=>x^2) (by simp)⟩
lemma ccd [NormedSpace ℝ α] (h:ContDiff ℝ 1 f) (s:HasCompactSupport f) (v):Cc fun x=>fderiv ℝ f x v:=⟨(h.continuous_fderiv (by simp)).clm_apply continuous_const,s.fderiv_apply ℝ v⟩
variable [MeasureSpace α] [BorelSpace α]
lemma Cc.h [IsFiniteMeasureOnCompacts (volume:Measure α)] (h:Cc f):Has f (∫x,f x):=⟨h.c.integrable_of_hasCompactSupport h.s,rfl⟩
lemma Cc.dv (h:Cc f) {r:α→ℝ} (i:Integrable fun x=>g x/r x) (c:Continuous g) (p:∀x,g x≠0):Has (fun x=>f x/r x) (∫x,f x/r x):=by
 have k:=h.c.mul (c.inv₀ p)
 --> k : Continuous (f * g⁻¹)
 obtain ⟨C,b⟩:=k.bounded_above_of_compact_support h.s.mul_right
 --> C : ℝ;  b : ∀ (x : α), ‖(f * g⁻¹) x‖ ≤ C
 refine ⟨(i.bdd_mul k.aestronglyMeasurable (.of_forall b)).congr (.of_forall fun x=>?_),rfl⟩
 --> x : α  ⊢ (fun x => (f * g⁻¹) x * (g x / r x)) x = (fun x => f x / r x) x
 have:=p x;simp;/-> this : g x ≠ 0  ⊢ f x * (g x)⁻¹ * (g x / r x) = f x / r x -/ field_simp
end
lemma Cc.en {f:Cf→ℝ} (h:Cc f) (i:Fin 32) (A):Has (fun x=>f x/‖x i-A‖) (∫x,f x/‖x i-A‖):=by
 have k:=(one i (fun _=>hov (a:=1) (b:=1) (by simp) 0 0) (hnu one_pos 0 A)).i
 --> k : Integrable (fun x => ga 1 0 (x i) / ‖x i - A‖ * ∏ k, ga 1 0 (x (i.succAbove k)) * ga 1 0 (x (i.succAbove k))) volume
 simp only [div_mul_eq_mul_div,ga] at k
 --> k : Integrable (fun x => (rexp (-1 * ‖x i - 0‖ ^ 2) * ∏ k, rexp (-1 * ‖x (i.succAbove k) - 0‖ ^ 2) * rexp (-1 * ‖x (i.succAbove k) - 0‖ ^ 2)) / ‖x i - A‖) volume
 exact h.dv k (by fun_prop) fun _=>by positivity
lemma Cc.ee {f:Cf→ℝ} (h:Cc f) (i j:Fin 32) (n:j≠i):Has (fun x=>f x/‖x i-x j‖) (∫x,f x/‖x i-x j‖):=by
 obtain ⟨j,rfl⟩:=Fin.exists_succAbove_eq n
 --> j : Fin 31;  n : i.succAbove j ≠ i
 --> ⊢ Has (fun x => f x / ‖x i - x (i.succAbove j)‖) (∫ (x : Cf), f x / ‖x i - x (i.succAbove j)‖)
 have k:=(two i j (fun _=>hov (a:=1) (b:=1) (by simp) 0 0) (her one_pos one_pos 0 0)).i
 --> k : Integrable (fun x => ga 1 0 (x i, x (i.succAbove j)).1 * ga 1 0 (x i, x (i.succAbove j)).2 / ‖(x i, x (i.succAbove j)).1 - (x i, x (i.succAbove j)).2‖ * ∏ k, ga 1 0 (x (i.succAbove (j.succAbove k))) * ga 1 0 (x (i.succAbove (j.succAbove k)))) volume
 simp only [div_mul_eq_mul_div,ga] at k
 --> k : Integrable (fun x => (rexp (-1 * ‖x i - 0‖ ^ 2) * rexp (-1 * ‖x (i.succAbove j) - 0‖ ^ 2) * ∏ k, rexp (-1 * ‖x (i.succAbove (j.succAbove k)) - 0‖ ^ 2) * rexp (-1 * ‖x (i.succAbove (j.succAbove k)) - 0‖ ^ 2)) / ‖x i - x (i.succAbove j)‖) volume
 exact h.dv k (by fun_prop) fun _=>by positivity
lemma tri {n} (f:Fin n→Fin n→ℝ) (h:∀i j,f i j=f j i):∑i,∑j,f i j=2*∑i,∑j∈Iio i,f i j+∑i,f i i := …  -- left out, as it's much like another proof
macro "sc":tactic=>`(tactic|repeat' (with_reducible refine Finset.sum_congr rfl fun _ _=>?_))
lemma grid {r:ℝ} (h:0≤r) (n):gr n≤r ∨ ∃i<n,gr i≤r ∧ r≤gr (i+1):=by
 induction n with
 --> ⊢ gr 0 ≤ r ∨ ∃ i < 0, gr i ≤ r ∧ r ≤ gr (i + 1)
 | zero=>left;/-> ⊢ gr 0 ≤ r -/ simpa [gr]
 | succ n H=>
  --> H : gr n ≤ r ∨ ∃ i < n, gr i ≤ r ∧ r ≤ gr (i + 1)
  --> ⊢ gr (n + 1) ≤ r ∨ ∃ i < n + 1, gr i ≤ r ∧ r ≤ gr (i + 1)
  rcases H with H|⟨i,a,b⟩
  --> H : gr n ≤ r
  · exact (le_total _ _).imp id fun k=>⟨n,by omega,H,k⟩
  --> i : ℕ;  a : i < n;  b : gr i ≤ r ∧ r ≤ gr (i + 1)
  · exact .inr ⟨i,by omega,b⟩
lemma gr0 (i):0≤gr i:=sub_nonneg.2 (one_le_exp (by positivity))
lemma ov0 (a b d):0≤ov a b d:=by unfold ov;/-> ⊢ 0 ≤ √(π / (a + b)) ^ 3 * rexp (-(a * b / (a + b)) * d) -/ positivity
lemma ovm {a b r s:ℝ} (h:0<a) (k:0<b) (p:0≤r) (q:r≤ s):ov a b (s^2)≤ov a b (r^2):=by simp only [ov,neg_mul];gcongr
lemma phm (F:Facts) {a} (h:a<9) {r s} (p:0≤r) (q:r≤ s):0≤ph a s ∧ ph a s≤ph a r:=by
 have K k (m:k∈range 24):=F.1 k (mem_range.1 m)
 --> K : ∀ k ∈ range 24, 0 < tt k ∧ 0 ≤ cc k ∧ ∀ a < 9, ∀ m < 5, 0 < bb k a m ∧ 0 ≤ dd k a m
 have L k m l (n:l∈range 5):=(K k m).2.2 a h l (mem_range.1 n)
 --> L : ∀ k ∈ range 24, ∀ l ∈ range 5, 0 < bb k a l ∧ 0 ≤ dd k a l
 exact ⟨sum_nonneg fun k m=>mul_nonneg (K k m).2.1 (sum_nonneg fun l n=>mul_nonneg (L k m l n).2 (ov0 ..)),sum_le_sum fun k m=>mul_le_mul_of_nonneg_left (sum_le_sum fun l n=>mul_le_mul_of_nonneg_left (ovm (K k m).1 (L k m l n).1 p q) (L k m l n).2) (K k m).2.1⟩
lemma wle (F:Facts) {r} (h:0<r):ww r≤1/r:=by
 have K k (m:k∈range 24):=F.1 k (mem_range.1 m)
 --> K : ∀ k ∈ range 24, 0 < tt k ∧ 0 ≤ cc k ∧ ∀ a < 9, ∀ m < 5, 0 < bb k a m ∧ 0 ≤ dd k a m
 rw [le_div_iff₀ h]
 --> ⊢ ww r * r ≤ 1
 rcases grid h.le 400000 with H|⟨i,a,b,c⟩
 --> H : gr 400000 ≤ r
 · have:ww r*r^2≤r:=by
    refine le_trans ?_ (F.2.1.2.trans H)
    --> ⊢ ww r * r ^ 2 ≤ ∑ k ∈ range 24, cc k * √(π / (tt k + tt k)) ^ 3 / (tt k / 2)
    rw [ww,sum_mul];refine sum_le_sum fun k m=>?_
    --> k : ℕ;  m : k ∈ range 24
    --> ⊢ cc k * ov (tt k) (tt k) (r ^ 2) * r ^ 2 ≤ cc k * √(π / (tt k + tt k)) ^ 3 / (tt k / 2)
    obtain ⟨t,c,-⟩:=K k m
    --> t : 0 < tt k;  c : 0 ≤ cc k
    rw [ov,show tt k*tt k/(tt k+tt k)=tt k/2 by field_simp;ring,le_div_iff₀ (by positivity),neg_mul,exp_neg]
    --> ⊢ cc k * (√(π / (tt k + tt k)) ^ 3 * (rexp (tt k / 2 * r ^ 2))⁻¹) * r ^ 2 * (tt k / 2) ≤ cc k * √(π / (tt k + tt k)) ^ 3
    have e:(tt k/2*r^2)/exp (tt k/2*r^2)≤1:=(div_le_one (exp_pos _)).2 (by linarith [add_one_le_exp (tt k/2*r^2)])
    linear_combination (cc k*√(π/(tt k+tt k))^3)*e
   nlinarith
 --> i : ℕ;  a : i < 400000;  b : gr i ≤ r;  c : r ≤ gr (i + 1)
 have u:ww r≤ww (gr i):=sum_le_sum fun k m=>mul_le_mul_of_nonneg_left (ovm (K k m).1 (K k m).1 (gr0 i) b) (K k m).2.1
 have v:0≤ww r:=sum_nonneg fun k m=>mul_nonneg (K k m).2.1 (ov0 ..)
 nlinarith [F.2.1.1 i a]
lemma fa3e (a x):fa3 a (x^2)=ph a x:=by simp only [fa3,fa1,fa2,ph,ov]
lemma tail (F:Facts) {a r} (h:a<9) (k:rad a≤r):ZZ a/r≤ph a r+de a:=by
 obtain ⟨R,-,d,-,t,g⟩:=F.2.2.1 a h
 --> R : 0 < rad a;  d : 0 ≤ de a;  t : ZZ a ≤ (rad a + gr 400000) * de a
 --> g : ∀ i < 400000, ZZ a ≤ (rad a + gr i) * (fa3 a ((rad a + gr (i + 1)) ^ 2) + de a)
 have p:=R.trans_le k
 --> p : 0 < r
 have q:=(phm F h p.le le_rfl).1
 --> q : 0 ≤ ph a r
 rw [div_le_iff₀ p]
 --> ⊢ ZZ a ≤ (ph a r + de a) * r
 rcases grid (sub_nonneg.2 k) 400000 with H|⟨i,l,b,c⟩
 --> H : gr 400000 ≤ r - rad a
 · nlinarith
 --> i : ℕ;  l : i < 400000;  b : gr i ≤ r - rad a;  c : r - rad a ≤ gr (i + 1)
 obtain ⟨u,v⟩:=phm F h p.le (s:=rad a+gr (i+1)) (by linarith)
 --> u : 0 ≤ ph a (rad a + gr (i + 1));  v : ph a (rad a + gr (i + 1)) ≤ ph a r
 have gg:=g i l
 --> gg : ZZ a ≤ (rad a + gr i) * (fa3 a ((rad a + gr (i + 1)) ^ 2) + de a)
 rw [fa3e] at gg
 --> gg : ZZ a ≤ (rad a + gr i) * (ph a (rad a + gr (i + 1)) + de a)
 nlinarith
lemma ons (F:Facts) (x:Cf) (n:∀i j,j≠i→x i≠x j):∑i,∑a∈range 9,ph a ‖x i-X a‖-16*ww 0-(∑k∈range 24,cc k*ss k)/2≤∑i,∑j∈Iio i,1/‖x i-x j‖:=by
 have H k (m:k∈range 24):0≤cc k*(∑i,∑j,ov (tt k) (tt k) (‖x i-x j‖^2))-2*(cc k*∑i,∑a∈range 9,∑l∈range 5,dd k a l*ov (tt k) (bb k a l) (‖x i-X a‖^2))+cc k*ss k:=by
  obtain ⟨t,c,b⟩:=F.1 k (mem_range.1 m)
  --> t : 0 < tt k;  c : 0 ≤ cc k;  b : ∀ a < 9, ∀ m < 5, 0 < bb k a m ∧ 0 ≤ dd k a m
  let S:=range 9×ˢrange 5
  have B a (h:a∈S):0<bb k a.1 a.2:=(b _ (mem_range.1 (mem_product.1 h).1) _ (mem_range.1 (mem_product.1 h).2)).1
  have u:=hsum univ fun i _=>hsum univ fun j _=>hov (add_pos t t) (x i) (x j)
  --> u : Has (fun x_1 => ∑ i, ∑ i_1, ga (tt k) (x i) x_1 * ga (tt k) (x i_1) x_1) (∑ i, ∑ i_1, ov (tt k) (tt k) (‖x i - x i_1‖ ^ 2))
  have v:=hsum univ fun i _=>hsum S fun a h=>(hov (add_pos t (B a h)) (x i) (X a.1)).mul (dd k a.1 a.2)
  --> v : Has (fun x_1 => ∑ i, ∑ i_1 ∈ S, dd k i_1.1 i_1.2 * (ga (tt k) (x i) x_1 * ga (bb k i_1.1 i_1.2) (X i_1.1) x_1)) (∑ i, ∑ i_1 ∈ S, dd k i_1.1 i_1.2 * ov (tt k) (bb k i_1.1 i_1.2) (‖x i - X i_1.1‖ ^ 2))
  have w:=hsum S fun a h=>hsum S fun b g=>(hov (add_pos (B a h) (B b g)) (X a.1) (X b.1)).mul (dd k a.1 a.2*dd k b.1 b.2)
  --> w : Has (fun x => ∑ i ∈ S, ∑ i_1 ∈ S, dd k i.1 i.2 * dd k i_1.1 i_1.2 * (ga (bb k i.1 i.2) (X i.1) x * ga (bb k i_1.1 i_1.2) (X i_1.1) x)) (∑ i ∈ S, ∑ i_1 ∈ S, dd k i.1 i.2 * dd k i_1.1 i_1.2 * ov (bb k i.1 i.2) (bb k i_1.1 i_1.2) (‖X i.1 - X i_1.1‖ ^ 2))
  have z:=((u.sub (v.mul 2)).add w).to (g:=fun z=>(∑i,ga (tt k) (x i) z-∑a∈S,dd k a.1 a.2*ga (bb k a.1 a.2) (X a.1) z)^2) (fun z=>by
   --> z : Space
   --> ⊢ ∑ i, ∑ i_1, ga (tt k) (x i) z * ga (tt k) (x i_1) z - 2 * ∑ i, ∑ i_1 ∈ S, dd k i_1.1 i_1.2 * (ga (tt k) (x i) z * ga (bb k i_1.1 i_1.2) (X i_1.1) z) + ∑ i ∈ S, ∑ i_1 ∈ S, dd k i.1 i.2 * dd k i_1.1 i_1.2 * (ga (bb k i.1 i.2) (X i.1) z * ga (bb k i_1.1 i_1.2) (X i_1.1) z) = (∑ i, ga (tt k) (x i) z - ∑ a ∈ S, dd k a.1 a.2 * ga (bb k a.1 a.2) (X a.1) z) ^ 2
   rw [sub_sq,mul_assoc 2];simp only [sq,sum_mul_sum]
   --> ⊢ … = ∑ i, ∑ j, ga (tt k) (x i) z * ga (tt k) (x j) z - 2 * ∑ i, ∑ j ∈ S, ga (tt k) (x i) z * (dd k j.1 j.2 * ga (bb k j.1 j.2) (X j.1) z) + ∑ i ∈ S, ∑ j ∈ S, dd k i.1 i.2 * ga (bb k i.1 i.2) (X i.1) z * (dd k j.1 j.2 * ga (bb k j.1 j.2) (X j.1) z)
   refine congrArg₂ _ (congrArg _ (congrArg _ ?_)) ?_ <;> sc <;> ring) rfl
  --> z : Has (fun z => (∑ i, ga (tt k) (x i) z - ∑ a ∈ S, dd k a.1 a.2 * ga (bb k a.1 a.2) (X a.1) z) ^ 2) (∑ i, ∑ i_1, ov (tt k) (tt k) (‖x i - x i_1‖ ^ 2) - 2 * ∑ i, ∑ i_1 ∈ S, dd k i_1.1 i_1.2 * ov (tt k) (bb k i_1.1 i_1.2) (‖x i - X i_1.1‖ ^ 2) + ∑ i ∈ S, ∑ i_1 ∈ S, dd k i.1 i.2 * dd k i_1.1 i_1.2 * ov (bb k i.1 i.2) (bb k i_1.1 i_1.2) (‖X i.1 - X i_1.1‖ ^ 2))
  have y:=le_of_le_of_eq (integral_nonneg fun _=>sq_nonneg _) z.e
  --> y : 0 ≤ ∑ i, ∑ i_1, ov (tt k) (tt k) (‖x i - x i_1‖ ^ 2) - 2 * ∑ i, ∑ i_1 ∈ S, dd k i_1.1 i_1.2 * ov (tt k) (bb k i_1.1 i_1.2) (‖x i - X i_1.1‖ ^ 2) + ∑ i ∈ S, ∑ i_1 ∈ S, dd k i.1 i.2 * dd k i_1.1 i_1.2 * ov (bb k i.1 i.2) (bb k i_1.1 i_1.2) (‖X i.1 - X i_1.1‖ ^ 2)
  simp only [S,sum_product] at y
  --> y : 0 ≤ … - 2 * ∑ x_1, ∑ x_2 ∈ range 9, ∑ x_3 ∈ range 5, dd k x_2 x_3 * ov (tt k) (bb k x_2 x_3) (‖x x_1 - X x_2‖ ^ 2) + ∑ x ∈ range 9, ∑ x_1 ∈ range 5, ∑ x_2 ∈ range 9, ∑ x_3 ∈ range 5, dd k x x_1 * dd k x_2 x_3 * ov (bb k x x_1) (bb k x_2 x_3) (‖X x - X x_2‖ ^ 2)
  simp only [ss,dX];/-> ⊢ 0 ≤ … + cc k * ∑ x ∈ range 9, ∑ x_1 ∈ range 5, ∑ x_2 ∈ range 9, ∑ x_3 ∈ range 5, dd k x x_1 * dd k x_2 x_3 * ov (bb k x x_1) (bb k x_2 x_3) (‖X x - X x_2‖ ^ 2) -/ linear_combination cc k*y
 have h:=sum_nonneg H
 --> h : 0 ≤ ∑ i ∈ range 24, (cc i * ∑ i_1, ∑ j, ov (tt i) (tt i) (‖x i_1 - x j‖ ^ 2) - 2 * (cc i * ∑ i_1, ∑ a ∈ range 9, ∑ l ∈ range 5, dd i a l * ov (tt i) (bb i a l) (‖x i_1 - X a‖ ^ 2)) + cc i * ss i)
 rw [sum_add_distrib,sum_sub_distrib,←mul_sum] at h
 --> h : 0 ≤ ∑ x_1 ∈ range 24, cc x_1 * ∑ i, ∑ j, ov (tt x_1) (tt x_1) (‖x i - x j‖ ^ 2) - 2 * ∑ i ∈ range 24, cc i * … + ∑ x ∈ range 24, cc x * ss x
 have a:∑k∈range 24,cc k*(∑i,∑j,ov (tt k) (tt k) (‖x i-x j‖^2))=∑i,∑j,ww ‖x i-x j‖:=by
  simp only [ww,mul_sum];rw [sum_comm];sc;/-> x✝¹ : Fin 32;  x✝ : x✝¹ ∈ univ  ⊢ ∑ x_1 ∈ range 24, ∑ i, cc x_1 * ov (tt x_1) (tt x_1) (‖x x✝¹ - x i‖ ^ 2) = ∑ j, ∑ k ∈ range 24, cc k * ov (tt k) (tt k) (‖x x✝¹ - x j‖ ^ 2) -/ rw [sum_comm]
 have b:∑k∈range 24,cc k*∑i,∑a∈range 9,∑l∈range 5,dd k a l*ov (tt k) (bb k a l) (‖x i-X a‖^2)=∑i,∑a∈range 9,ph a ‖x i-X a‖:=by
  simp only [ph,mul_sum];rw [sum_comm];sc;/-> x✝¹ : Fin 32;  x✝ : x✝¹ ∈ univ  ⊢ ∑ x_1 ∈ range 24, ∑ x_2 ∈ range 9, ∑ i ∈ range 5, cc x_1 * (dd x_1 x_2 i * ov (tt x_1) (bb x_1 x_2 i) (‖x x✝¹ - X x_2‖ ^ 2)) = ∑ a ∈ range 9, ∑ x_1 ∈ range 24, ∑ i ∈ range 5, cc x_1 * (dd x_1 a i * ov (tt x_1) (bb x_1 a i) (‖x x✝¹ - X a‖ ^ 2)) -/ rw [sum_comm]
 rw [a,b,tri _ fun i j=>by rw [norm_sub_rev]] at h
 --> h : 0 ≤ 2 * ∑ i, ∑ j < i, ww ‖x i - x j‖ + ∑ i, ww ‖x i - x i‖ - 2 * ∑ i, ∑ a ∈ range 9, ph a ‖x i - X a‖ + ∑ x ∈ range 24, cc x * ss x
 have c:∑i,ww ‖x i-x i‖=32*ww 0:=by simp
 have d:=sum_le_sum (s:=univ) fun i _=>sum_le_sum fun j m=>wle F (norm_pos_iff.2 (sub_ne_zero.2 (n i j (mem_Iio.1 m).ne)))
 --> d : ∑ i, ∑ i_1 < i, ww ‖x i - x i_1‖ ≤ ∑ i, ∑ i_1 < i, 1 / ‖x i - x i_1‖
 linarith
lemma seg {a b p q z v:ℝ} {u d W:ℝ→ℝ} (a0:0≤a) (ab:a<b) (D:∀r,HasDerivAt u (d r) r) (cW:Continuous W)
 (w:∀r,a≤r→ r≤b→ r^2*d r^2/2+(r^2*v-z*r)*u r^2≤W r)
 (h:∀y,y=p∨y=q→∀r,r=a∨r=b→2*y+z+r*((q-p)/(b-a)+2*y^2-v)≤0):b^2*q*u b^2-a^2*p*u a^2≤∫r in a..b,W r:=by
 have e:q=p+(q-p)/(b-a)*(b-a):=by rw [div_mul_cancel₀ _ (sub_pos.2 ab).ne'];/-> ⊢ q = p + (q - p) -/ ring
 generalize (q-p)/(b-a)=m at *
 --> m : ℝ
 --> h : ∀ (y : ℝ), y = p ∨ y = q → ∀ (r : ℝ), r = a ∨ r = b → 2 * y + z + r * (m + 2 * y ^ 2 - v) ≤ 0
 --> e : q = p + m * (b - a)
 have G r:=((hasDerivAt_pow 2 r).fun_mul ((((hasDerivAt_id' r).sub_const a).const_mul m).const_add p)).fun_mul ((D r).fun_pow 2)
 --> G : ∀ (r : ℝ), HasDerivAt (fun i => i ^ 2 * (p + m * (i - a)) * u i ^ 2) ((↑2 * r ^ (2 - 1) * (p + m * (r - a)) + r ^ 2 * (m * 1)) * u r ^ 2 + r ^ 2 * (p + m * (r - a)) * (↑2 * u r ^ (2 - 1) * d r)) r
 refine le_trans (by rw [e];simp) (intervalIntegral.sub_le_integral_of_hasDeriv_right_of_le ab.le (fun r _=>(G r).continuousAt.continuousWithinAt) (fun r _=>(G r).hasDerivWithinAt) cW.integrableOn_Icc ?_)
 --> ⊢ ∀ x ∈ Set.Ioo a b, (↑2 * x ^ (2 - 1) * (p + m * (x - a)) + x ^ 2 * (m * 1)) * u x ^ 2 + x ^ 2 * (p + m * (x - a)) * (↑2 * u x ^ (2 - 1) * d x) ≤ W x
 rintro r ⟨l,k⟩
 --> r : ℝ;  l : a < r;  k : r < b
 --> ⊢ (↑2 * r ^ (2 - 1) * (p + m * (r - a)) + r ^ 2 * (m * 1)) * u r ^ 2 + r ^ 2 * (p + m * (r - a)) * (↑2 * u r ^ (2 - 1) * d r) ≤ W r
 have r0:0≤r:=by linarith
 have H (y:ℝ) (hy:y=p∨y=q):2*y+z+r*(m+2*y^2-v)≤0:=by
  have:=h y hy a (.inl rfl);have:=h y hy b (.inr rfl)
  --> this✝ : 2 * y + z + a * (m + 2 * y ^ 2 - v) ≤ 0;  this : 2 * y + z + b * (m + 2 * y ^ 2 - v) ≤ 0
  rcases le_total 0 (m+2*y^2-v) with s|s <;> nlinarith
 have l':=sub_pos.2 l;have k':=sub_pos.2 k;have ba:=sub_pos.2 ab
 --> l' : 0 < r - a;  k' : 0 < b - r;  ba : 0 < b - a
 have J:2*(p+m*(r-a))+z+r*(m+2*(p+m*(r-a))^2-v)≤0:=by
  apply le_of_mul_le_mul_left _ ba
  --> ⊢ (b - a) * (2 * (p + m * (r - a)) + z + r * (m + 2 * (p + m * (r - a)) ^ 2 - v)) ≤ (b - a) * 0
  have t:0≤2*r*m^2*(r-a)*(b-r)*(b-a):=by positivity
  linear_combination (b-r)*H p (.inl rfl)+(r-a)*H _ (.inr e.symm)+t
 norm_num
 --> ⊢ (2 * r * (p + m * (r - a)) + r ^ 2 * m) * u r ^ 2 + r ^ 2 * (p + m * (r - a)) * (2 * u r * d r) ≤ W r
 linear_combination w r l.le k.le+r*u r^2*J+(1/2)*sq_nonneg (r*(d r-2*(p+m*(r-a))*u r))
lemma ray (F:Facts) {a} (h:a<9) {u d K:ℝ→ℝ} (D:∀r,HasDerivAt u (d r) r) (c:Continuous K) (k:∀r,d r^2≤K r):0≤∫r in 0..rad a,r^2*K r/2+(r^2*(ph a r+de a+mu)-ZZ a*r)*u r^2:=by
 obtain ⟨R,-,-,p,-⟩:=F.2.2.1 a h
 --> R : 0 < rad a;  p : 0 ≤ pp a 20000
 have cu:Continuous u:=continuous_iff_continuousAt.2 fun r=>(D r).continuousAt
 let W:=fun r=>r^2*K r/2+(r^2*(ph a r+de a+mu)-ZZ a*r)*u r^2
 have cW:Continuous W:=by unfold W ph ov;/-> ⊢ Continuous fun r => r ^ 2 * K r / 2 + (r ^ 2 * (∑ k ∈ range 24, cc k * ∑ m ∈ range 5, dd k a m * (√(π / (tt k + bb k a m)) ^ 3 * rexp (-(tt k * bb k a m / (tt k + bb k a m)) * r ^ 2)) + de a + mu) - ZZ a * r) * u r ^ 2 -/ fun_prop
 let G:=fun i=>rr a i^2*pp a i*u (rr a i)^2
 have H i (m:i∈range 20000):G (i+1)-G i≤∫r in rr a i..rr a (i+1),W r:=by
  have z:0≤rr a i:=by unfold rr;/-> ⊢ 0 ≤ ↑i * rad a / 20000 -/ positivity
  refine seg (z:=ZZ a) (v:=pv a i) z (by unfold rr;push_cast;linarith) D cW (fun r l t=>?_) ?_
  --> r : ℝ;  l : rr a i ≤ r;  t : r ≤ rr a (i + 1)
  --> ⊢ r ^ 2 * d r ^ 2 / 2 + (r ^ 2 * pv a i - ZZ a * r) * u r ^ 2 ≤ W r
  · unfold W pv;/-> ⊢ r ^ 2 * d r ^ 2 / 2 + (r ^ 2 * (ph a (rr a (i + 1)) + de a + mu) - ZZ a * r) * u r ^ 2 ≤ r ^ 2 * K r / 2 + (r ^ 2 * (ph a r + de a + mu) - ZZ a * r) * u r ^ 2 -/ linear_combination r^2/2*k r+r^2*u r^2*(phm F h (z.trans l) t).2
  --> ⊢ ∀ (y : ℝ), y = pp a i ∨ y = pp a (i + 1) → ∀ (r : ℝ), r = rr a i ∨ r = rr a (i + 1) → 2 * y + ZZ a + r * ((pp a (i + 1) - pp a i) / (rr a (i + 1) - rr a i) + 2 * y ^ 2 - pv a i) ≤ 0
  have f:=F.2.2.2.1 a h i (mem_range.1 m)
  --> f : ∀ j < 2, ∀ k < 2, 2 * pp a (i + j) + ZZ a + rr a (i + k) * ((pp a (i + 1) - pp a i) / (rr a (i + 1) - rr a i) + 2 * pp a (i + j) ^ 2 - pv a i) ≤ 0
  rintro y (rfl|rfl) r (rfl|rfl)
  --> ⊢ 2 * pp a i + ZZ a + rr a i * ((pp a (i + 1) - pp a i) / (rr a (i + 1) - rr a i) + 2 * pp a i ^ 2 - pv a i) ≤ 0
  exacts [f 0 two_pos 0 two_pos,f 0 two_pos 1 one_lt_two,f 1 one_lt_two 0 two_pos,f 1 one_lt_two 1 one_lt_two]
 have J:=sum_le_sum H
 --> J : ∑ i ∈ range 20000, (G (i + 1) - G i) ≤ ∑ i ∈ range 20000, ∫ (r : ℝ) in rr a i..rr a (i + 1), W r
 rw [sum_range_sub,intervalIntegral.sum_integral_adjacent_intervals fun _ _=>cW.intervalIntegrable _ _] at J
 --> J : G 20000 - G 0 ≤ ∫ (x : ℝ) in rr a 0..rr a 20000, W x
 simp only [G,show rr a 0=0 by simp [rr],show rr a 20000=rad a by simp [rr]] at J
 --> J : rad a ^ 2 * pp a 20000 * u (rad a) ^ 2 - 0 ^ 2 * pp a 0 * u 0 ^ 2 ≤ ∫ (x : ℝ) in 0..rad a, W x
 refine le_trans ?_ J
 --> ⊢ 0 ≤ rad a ^ 2 * pp a 20000 * u (rad a) ^ 2 - 0 ^ 2 * pp a 0 * u 0 ^ 2
 norm_num;/-> ⊢ 0 ≤ rad a ^ 2 * pp a 20000 * u (rad a) ^ 2 -/ positivity
lemma polar {f:Space→ℝ} (i:Integrable f) (h:∀w:Space,‖w‖=1→0≤∫r in Set.Ioi (0:ℝ),r^2*f (r•w)):0≤∫x,f x := …  -- left out, as it's proved elsewhere
def K3 (u:Space→ℝ) (x):=∑k,fderiv ℝ u x (EuclideanSpace.single k 1)^2
lemma body (F:Facts) {u:Space→ℝ} (c:ContDiff ℝ 1 u) (s:HasCompactSupport u):0≤∫x,K3 u x/2+(mu+∑a∈range 9,(ph a ‖x-X a‖+de a-ZZ a/‖x-X a‖))*u x^2:=by
 by_contra N
 --> N : ¬0 ≤ ∫ (x : Space), K3 u x / 2 + (mu + ∑ a ∈ range 9, (ph a ‖x - X a‖ + de a - ZZ a / ‖x - X a‖)) * u x ^ 2
 --> ⊢ False
 have I:=Integrable.of_integral_ne_zero (not_le.1 N).ne
 --> I : Integrable (fun a => K3 u a / 2 + (mu + ∑ a_1 ∈ range 9, (ph a_1 ‖a - X a_1‖ + de a_1 - ZZ a_1 / ‖a - X a_1‖)) * u a ^ 2) volume
 apply N;clear N
 --> ⊢ 0 ≤ ∫ (x : Space), K3 u x / 2 + (mu + ∑ a ∈ range 9, (ph a ‖x - X a‖ + de a - ZZ a / ‖x - X a‖)) * u x ^ 2
 have C:=(Cc.mk c.continuous s).sq
 --> C : Cc fun x => u x ^ 2
 let f:=fun a=>(Metric.ball (X a) (rad a)).indicator fun x=>K3 u x/2+(ph a ‖x-X a‖+de a+mu-ZZ a/‖x-X a‖)*u x^2
 have i a:Integrable (f a):=by
  have p:Cc fun x=>(ph a ‖x-X a‖+de a+mu)*u x^2:=⟨.mul (by unfold ph ov;fun_prop) C.c,C.s.mul_left⟩
  refine Integrable.indicator ?_ measurableSet_ball
  --> ⊢ Integrable (fun x => K3 u x / 2 + (ph a ‖x - X a‖ + de a + mu - ZZ a / ‖x - X a‖) * u x ^ 2) volume
  exact (((((hsum univ fun k _=>(ccd c s (EuclideanSpace.single k 1)).sq.h).mul (1/2)).add p.h).sub ((C.dv (hnu one_pos 0 (X a)).i (by unfold ga;fun_prop) fun _=>exp_ne_zero _).mul (ZZ a))).to (fun x=>by unfold K3;ring) rfl).i
 have p a (m:a∈range 9):0≤∫x,f a x:=by
  rw [mem_range] at m
  --> m : a < 9
  rw [←integral_add_left_eq_self _ (X a)]
  --> ⊢ 0 ≤ ∫ (x : Space), f a (X a + x) ∂volume
  refine polar ((i a).comp_add_left _) fun w n=>?_
  --> w : Space;  n : ‖w‖ = 1  ⊢ 0 ≤ ∫ (r : ℝ) in Set.Ioi 0, r ^ 2 * f a (X a + r • w)
  have ck:Continuous (K3 u):=continuous_finset_sum _ fun k _=>(ccd c s _).sq.c
  refine (ray F m (u:=fun r=>u (X a+r•w)) (d:=fun r=>fderiv ℝ u (X a+r•w) w) (K:=fun r=>K3 u (X a+r•w)) (fun r=>?_) (by fun_prop) fun r=>?_).trans_eq ?_
  --> r : ℝ  ⊢ HasDerivAt (fun r => u (X a + r • w)) ((fderiv ℝ u (X a + r • w)) w) r
  · exact (c.differentiable (by simp) _).hasFDerivAt.comp_hasDerivAt r (by simpa using ((hasDerivAt_id' r).smul_const w).const_add (X a))
  --> r : ℝ  ⊢ (fderiv ℝ u (X a + r • w)) w ^ 2 ≤ K3 u (X a + r • w)
  · unfold K3;generalize fderiv ℝ u _=L
    --> L : Space →L[ℝ] ℝ  ⊢ L w ^ 2 ≤ ∑ k, L (EuclideanSpace.single k 1) ^ 2
    have e:w=∑k,w k•EuclideanSpace.single k (1:ℝ):=by ext k;/-> k : Fin 3  ⊢ w.ofLp k = (∑ k, w.ofLp k • EuclideanSpace.single k 1).ofLp k -/ simp [Pi.single_apply]
    have t:=sum_mul_sq_le_sq_mul_sq univ (fun k=>w k) fun k=>L (EuclideanSpace.single k 1)
    --> t : (∑ i, w.ofLp i * L (EuclideanSpace.single i 1)) ^ 2 ≤ (∑ i, w.ofLp i ^ 2) * ∑ i, L (EuclideanSpace.single i 1) ^ 2
    rw [←ns,n] at t;rw [e];/-> t : (∑ i, w.ofLp i * L (EuclideanSpace.single i 1)) ^ 2 ≤ 1 ^ 2 * ∑ i, L (EuclideanSpace.single i 1) ^ 2  ⊢ L (∑ k, w.ofLp k • EuclideanSpace.single k 1) ^ 2 ≤ ∑ k, L (EuclideanSpace.single k 1) ^ 2 -/ simpa using t
  --> ⊢ ∫ (r : ℝ) in 0..rad a, r ^ 2 * K3 u (X a + r • w) / 2 + (r ^ 2 * (ph a r + de a + mu) - ZZ a * r) * u (X a + r • w) ^ 2 = …
  rw [intervalIntegral.integral_of_le (F.2.2.1 a m).1.le,integral_Ioc_eq_integral_Ioo,←Set.Ioi_inter_Iio,←setIntegral_indicator measurableSet_Iio]
  --> ⊢ ∫ (x : ℝ) in Set.Ioi 0, (Set.Iio (rad a)).indicator (fun t => t ^ 2 * K3 u (X a + t • w) / 2 + (t ^ 2 * (ph a t + de a + mu) - ZZ a * t) * u (X a + t • w) ^ 2) x ∂volume = …
  refine setIntegral_congr_fun measurableSet_Ioi fun r (h:0<r)=>?_
  --> r : ℝ;  h : 0 < r  ⊢ (Set.Iio (rad a)).indicator … r = r ^ 2 * f a (X a + r • w)
  simp only [f,Set.indicator,mem_ball_iff_norm,add_sub_cancel_left,norm_smul,n,mul_one,norm_of_nonneg h.le,Set.mem_Iio]
  --> ⊢ (if r < rad a then r ^ 2 * K3 u (X a + r • w) / 2 + (r ^ 2 * (ph a r + de a + mu) - ZZ a * r) * u (X a + r • w) ^ 2 else 0) = r ^ 2 * if r < rad a then K3 u (X a + r • w) / 2 + (ph a r + de a + mu - ZZ a / r) * u (X a + r • w) ^ 2 else 0
  split_ifs;field_simp;/-> h✝ : ¬r < rad a  ⊢ 0 = r ^ 2 * 0 -/ simp
 have H:=hsum (range 9) fun a _=>Has.mk (i a) rfl
 --> H : Has (fun x => ∑ i ∈ range 9, f i x) (∑ i ∈ range 9, ∫ (x : Space), f i x)
 refine ((sum_nonneg p).trans_eq H.e.symm).trans (integral_mono H.i I fun x=>?_)
 --> x : Space
 --> ⊢ ∑ i ∈ range 9, f i x ≤ K3 u x / 2 + (mu + ∑ a ∈ range 9, (ph a ‖x - X a‖ + de a - ZZ a / ‖x - X a‖)) * u x ^ 2
 let T:=K3 u x/2+mu*u x^2
 have t:0≤T:=by have:=F.2.2.2.2.1.1;unfold T K3;/-> this : 0 ≤ mu  ⊢ 0 ≤ (∑ k, (fderiv ℝ u x) (EuclideanSpace.single k 1) ^ 2) / 2 + mu * u x ^ 2 -/ positivity
 have A a (m:a∈range 9):f a x≤(if ‖x-X a‖<rad a then T else 0)+(ph a ‖x-X a‖+de a-ZZ a/‖x-X a‖)*u x^2:=by
  simp only [f,Set.indicator,mem_ball_iff_norm,T];split_ifs with h
  --> h : ‖x - X a‖ < rad a
  --> ⊢ K3 u x / 2 + (ph a ‖x - X a‖ + de a + mu - ZZ a / ‖x - X a‖) * u x ^ 2 ≤ K3 u x / 2 + mu * u x ^ 2 + …
  · linarith
  --> h : ¬‖x - X a‖ < rad a  ⊢ 0 ≤ 0 + (ph a ‖x - X a‖ + de a - ZZ a / ‖x - X a‖) * u x ^ 2
  linear_combination u x^2*tail F (mem_range.1 m) (not_lt.1 h)
 have B:((range 9).filter fun a=>‖x-X a‖<rad a).card≤1:=by
  simp only [card_le_one,mem_filter,mem_range]
  --> ⊢ ∀ (a : ℕ), a < 9 ∧ ‖x - X a‖ < rad a → ∀ (b : ℕ), b < 9 ∧ ‖x - X b‖ < rad b → a = b
  refine fun a h b k=>(F.2.2.2.2.1.2 a h.1 b k.1).resolve_right ?_
  --> a : ℕ;  h : a < 9 ∧ ‖x - X a‖ < rad a;  b : ℕ;  k : b < 9 ∧ ‖x - X b‖ < rad b
  --> ⊢ ¬rad a + rad b < √(DD a b)
  rw [dX,sqrt_sq (norm_nonneg _)];/-> ⊢ ¬rad a + rad b < ‖X a - X b‖ -/ linarith [h.2,k.2,norm_sub_le_norm_sub_add_norm_sub (X a) x (X b),norm_sub_rev x (X a)]
 have S:=sum_le_sum A
 --> S : ∑ i ∈ range 9, f i x ≤ ∑ i ∈ range 9, ((if ‖x - X i‖ < rad i then T else 0) + (ph i ‖x - X i‖ + de i - ZZ i / ‖x - X i‖) * u x ^ 2)
 rw [sum_add_distrib,←sum_filter,sum_const,←sum_mul] at S
 --> S : ∑ i ∈ range 9, f i x ≤ #({a ∈ range 9 | ‖x - X a‖ < rad a}) • T + (∑ i ∈ range 9, …) * u x ^ 2
 have U:=nsmul_le_nsmul_left t B
 --> U : #({a ∈ range 9 | ‖x - X a‖ < rad a}) • T ≤ 1 • T
 rw [one_smul] at U
 --> U : #({a ∈ range 9 | ‖x - X a‖ < rad a}) • T ≤ T
 dsimp only [T] at *;/-> t : 0 ≤ K3 u x / 2 + mu * u x ^ 2;  A : ∀ a ∈ range 9, f a x ≤ (if ‖x - X a‖ < rad a then K3 u x / 2 + mu * u x ^ 2 else 0) + …;  S : ∑ i ∈ range 9, f i x ≤ … • (K3 u x / 2 + mu * u x ^ 2) + …;  U : #({a ∈ range 9 | ‖x - X a‖ < rad a}) • (K3 u x / 2 + mu * u x ^ 2) ≤ K3 u x / 2 + mu * u x ^ 2 -/ linarith
lemma lower (F:Facts) {u} (h:M.IsState u):low≤M.energy u:=by
 obtain ⟨c,s,-,n⟩:=h
 --> c : ContDiff ℝ (↑⊤) u;  s : HasCompactSupport u;  n : ∫ (x : Fin 32 → Space), u x ^ 2 = 1
 replace c:ContDiff ℝ 1 u:=c.of_le (by simp)
 have C:=(Cc.mk c.continuous s).sq
 --> C : Cc fun x => u x ^ 2
 have K (i:Fin 32):=(hsum univ fun k _=>(ccd c s (Pi.single i (EuclideanSpace.single k 1))).sq.h).mul (1/2)
 --> K : ∀ (i : Fin 32), Has (fun x => 1 / 2 * ∑ i_1, (fderiv ℝ u x) (Pi.single i (EuclideanSpace.single i_1 1)) ^ 2) (1 / 2 * ∑ i_1, ∫ (x : Fin 32 → Space), (fderiv ℝ u x) (Pi.single i (EuclideanSpace.single i_1 1)) ^ 2)
 let f:=fun (i:Fin 32) (x:Cf)=>(∑k,fderiv ℝ u x (Pi.single i (EuclideanSpace.single k 1))^2)/2+(mu+∑a∈range 9,(ph a ‖x i-X a‖+de a-ZZ a/‖x i-X a‖))*u x^2
 have V i:=(hsum (range 9) fun a _=>(C.en i (X a)).mul (ZZ a)).to (g:=fun x=>(∑a∈range 9,ZZ a/‖x i-X a‖)*u x^2) (fun x=>by rw [sum_mul];sc;ring) rfl
 --> V : ∀ (i : Fin 32), Has (fun x => (∑ a ∈ range 9, ZZ a / ‖x i - X a‖) * u x ^ 2) (∑ i_1 ∈ range 9, ZZ i_1 * ∫ (x : Cf), u x ^ 2 / ‖x i - X i_1‖)
 have W i:=(hsum (Iio i) fun j m=>C.ee i j (mem_Iio.1 m).ne).to (g:=fun x=>(∑j∈Iio i,1/‖x i-x j‖)*u x^2) (fun x=>by rw [sum_mul];sc;ring) rfl
 --> W : ∀ (i : Fin 32), Has (fun x => (∑ j < i, 1 / ‖x i - x j‖) * u x ^ 2) (∑ i_1 < i, ∫ (x : Cf), u x ^ 2 / ‖x i - x i_1‖)
 have I i:Integrable (f i):=by
  have p:Cc fun x:Cf=>(mu+∑a∈range 9,(ph a ‖x i-X a‖+de a))*u x^2:=⟨.mul (by unfold ph ov;fun_prop) C.c,C.s.mul_left⟩
  exact ((((K i).add p.h).sub (V i)).to (fun x=>by simp only [f,sum_sub_distrib];ring) rfl).i
 have P i:0≤∫x,f i x:=by
  rw [←((Has.mk (I i) rfl).mp ((volume_preserving_piFinSuccAbove (fun _:Fin 32=>Space) i).symm _)).sw.e]
  --> ⊢ 0 ≤ ∫ (x : Fin 31 → Space) (x_1 : Space), f i ((MeasurableEquiv.piFinSuccAbove (fun x => Space) i).symm (x_1, x))
  refine integral_nonneg fun y=>?_
  --> y : Fin 31 → Space
  --> ⊢ 0 y ≤ ∫ (x : Space), f i ((MeasurableEquiv.piFinSuccAbove (fun x => Space) i).symm (x, y))
  let Y:Cf:=i.insertNth 0 y
  refine (body F (u:=u∘Function.update Y i) (c.comp (contDiff_update _ _ _)) (s.comp_isClosedEmbedding (isClosedEmbedding_update _ _))).trans_eq (integral_congr_ae (.of_forall fun x=>?_))
  --> x : Space
  --> ⊢ (fun x => K3 (u ∘ Function.update Y i) x / 2 + (mu + ∑ a ∈ range 9, (ph a ‖x - X a‖ + de a - ZZ a / ‖x - X a‖)) * (u ∘ Function.update Y i) x ^ 2) x = (fun x => …) x
  have d v:fderiv ℝ (u∘Function.update Y i) x v=fderiv ℝ u (Function.update Y i x) (Pi.single i v):=by
   rw [((c.differentiable (by simp) _).hasFDerivAt.comp x (hasFDerivAt_update Y (i:=i) x)).fderiv,ContinuousLinearMap.comp_apply]
   --> ⊢ … ((ContinuousLinearMap.pi (Pi.single i (ContinuousLinearMap.id ℝ Space))) v) = (fderiv ℝ u (Function.update Y i x)) (Pi.single i v)
   congr 1;funext j;by_cases e:j=i
   --> j : Fin 32;  e : j = i
   --> ⊢ (ContinuousLinearMap.pi (Pi.single i (ContinuousLinearMap.id ℝ Space))) v j = Pi.single i v j
   · subst e;/-> ⊢ (ContinuousLinearMap.pi (Pi.single j (ContinuousLinearMap.id ℝ Space))) v j = Pi.single j v j -/ simp
   --> j : Fin 32;  e : ¬j = i
   --> ⊢ (ContinuousLinearMap.pi (Pi.single i (ContinuousLinearMap.id ℝ Space))) v j = Pi.single i v j
   · simp [e]
  show _=f i (i.insertNth x y)
  --> ⊢ … = f i (i.insertNth x y)
  rw [show i.insertNth x y=Function.update Y i x by simp [Y]]
  --> ⊢ … = f i (Function.update Y i x)
  simp only [f,K3,d,Function.update_self,Function.comp_apply]
 have H:=(hsum univ fun i _=>Has.mk (I i) rfl).add (C.h.mul low)
 --> H : Has (fun x => ∑ i, f i x + low * u x ^ 2) ((∑ i, ∫ (x : Cf), f i x) + low * ∫ (x : Fin 32 → Space), u x ^ 2)
 have E:=((hsum univ fun i _=>(K i).add ((W i).sub (V i))).add (C.h.mul en)).to (g:=fun x=>kinetic M.mass u x+M.potential x*u x^2) (fun x=>by
  --> x : Fin 32 → Space
  --> ⊢ ∑ i, (1 / 2 * ∑ i_1, (fderiv ℝ u x) (Pi.single i (EuclideanSpace.single i_1 1)) ^ 2 + ((∑ j < i, 1 / ‖x i - x j‖) * u x ^ 2 - (∑ a ∈ range 9, ZZ a / ‖x i - X a‖) * u x ^ 2)) + en * u x ^ 2 = kinetic M.mass u x + M.potential x * u x ^ 2
  rw [pot];simp only [kinetic,M,molecule,sum_add_distrib,sum_sub_distrib,←sum_mul,←mul_sum,←sum_div];ring) rfl
 --> E : Has (fun x => kinetic M.mass u x + M.potential x * u x ^ 2) (∑ i, ((1 / 2 * ∑ i_1, ∫ (x : Fin 32 → Space), (fderiv ℝ u x) (Pi.single i (EuclideanSpace.single i_1 1)) ^ 2) + ((∑ i_1 < i, ∫ (x : Cf), u x ^ 2 / ‖x i - x i_1‖) - ∑ i_1 ∈ range 9, ZZ i_1 * ∫ (x : Cf), u x ^ 2 / ‖x i - X i_1‖)) + en * ∫ (x : Fin 32 → Space), u x ^ 2)
 refine le_trans ?_ (integral_mono_ae H.i E.i ?_)
 --> ⊢ low ≤ ∫ (x : Fin 32 → Space), ∑ i, f i x + low * u x ^ 2
 · rw [H.e,n];/-> ⊢ low ≤ (∑ i, ∫ (x : Cf), f i x) + low * 1 -/ linarith [sum_nonneg (s:=univ) fun i _=>P i]
 --> ⊢ (fun x => ∑ i, f i x + low * u x ^ 2) ≤ᵐ[volume] fun x => kinetic M.mass u x + M.potential x * u x ^ 2
 have A:∀ᵐx:Cf,∀i j,j≠i→x i≠x j:=by
  simp only [ae_all_iff];intro i j h
  --> i j : Fin 32;  h : j ≠ i  ⊢ ∀ᵐ (a : Cf), a i ≠ a j
  let L:Cf→ₗ[ℝ]Space:=LinearMap.proj (R:=ℝ) (φ:=fun _:Fin 32=>Space) i-LinearMap.proj (R:=ℝ) (φ:=fun _:Fin 32=>Space) j
  have z:=Measure.addHaar_submodule volume L.ker (fun e=>by
   --> e : L.ker = ⊤  ⊢ False
   have t:Pi.single i (EuclideanSpace.single 0 1)∈L.ker:=by rw [e];/-> ⊢ Pi.single i (EuclideanSpace.single 0 1) ∈ ⊤ -/ trivial
   simp [L,h] at t)
  --> z : volume ↑L.ker = 0
  refine measure_mono_null (fun x h=>?_) z
  --> x : Cf;  h : x ∈ {x | (fun a => a i ≠ a j) x}ᶜ  ⊢ x ∈ ↑L.ker
  simpa [L,sub_eq_zero] using h
 filter_upwards [A] with x a
 --> x : Fin 32 → Space;  a : ∀ (i j : Fin 32), j ≠ i → x i ≠ x j
 --> ⊢ ∑ i, f i x + low * u x ^ 2 ≤ kinetic M.mass u x + M.potential x * u x ^ 2
 rw [pot]
 --> ⊢ ∑ i, f i x + low * u x ^ 2 ≤ kinetic M.mass u x + (∑ i, (∑ j < i, 1 / ‖x i - x j‖ - ∑ a ∈ range 9, ZZ a / ‖x i - X a‖) + en) * u x ^ 2
 simp only [f,kinetic,M,molecule,sum_add_distrib,sum_sub_distrib,←sum_mul,←sum_div,low,sum_const,card_univ,Fintype.card_fin,nsmul_eq_mul]
 push_cast
 linear_combination u x^2*ons F x a
lemma bump:∃f:Cf→ℝ,ContDiff ℝ (⊤:ℕ∞) f∧HasCompactSupport f∧f 0=1∧(∀x,f x^2≤1)∧∀(x:Cf) (s:Equiv.Perm (Fin 32)),f (x∘s)=f x:=by
 let b:ContDiffBump (0:Space):=⟨1,2,one_pos,one_lt_two⟩
 have c:ContDiff ℝ (⊤:ℕ∞) b:=b.contDiff
 refine ⟨fun x=>∏i,b (x i),by fun_prop,?_,prod_eq_one fun _ _=>b.one_of_mem_closedBall (by simp [b]),fun x=>pow_le_one₀ (prod_nonneg fun _ _=>b.nonneg) (prod_le_one (fun _ _=>b.nonneg) fun _ _=>b.le_one),fun x s=>Equiv.prod_comp s fun i=>b (x i)⟩
 --> ⊢ HasCompactSupport fun x => ∏ i, ↑b (x i)
 refine .intro (isCompact_univ_pi fun _=>b.hasCompactSupport) fun x h=>?_
 --> x : Cf;  h : x ∉ Set.univ.pi fun x => tsupport ↑b  ⊢ ∏ i, ↑b (x i) = 0
 by_contra z;/-> z : ¬∏ i, ↑b (x i) = 0  ⊢ False -/ exact h fun i _=>subset_tsupport _ (prod_ne_zero_iff.1 z i (mem_univ _))
def ev (i:Fin 32) (k:Fin 3):Cf:=Pi.single i (EuclideanSpace.single k 1)
lemma ene (u):M.energy u=∫x,(∑i,∑k,1/2*fderiv ℝ u x (ev i k)^2)+M.potential x*u x^2:=by
 refine integral_congr_ae (.of_forall fun x=>congrArg (·+_) ?_)
 --> x : Fin 32 → Space  ⊢ kinetic M.mass u x = ∑ i, ∑ k, 1 / 2 * (fderiv ℝ u x) (ev i k) ^ 2
 simp only [kinetic,ev,M,molecule];sc;/-> x✝³ : Fin 32;  x✝² : x✝³ ∈ univ;  x✝¹ : Fin 3;  x✝ : x✝¹ ∈ univ  ⊢ (fderiv ℝ u x) (Pi.single x✝³ (EuclideanSpace.single x✝¹ 1)) ^ 2 / (2 * 1) = 1 / 2 * (fderiv ℝ u x) (Pi.single x✝³ (EuclideanSpace.single x✝¹ 1)) ^ 2 -/ ring
open Filter in
lemma cut {u:Cf→ℝ} {N V B:ℝ} {T:Fin 32→Fin 3→ℝ} (c:ContDiff ℝ (⊤:ℕ∞) u) (p:Pauli 16 u) (n:Has (fun x=>u x^2) N) (N0:0<N) (v:Has (fun x=>M.potential x*u x^2) V) (t:∀i k,Has (fun x=>fderiv ℝ u x (ev i k)^2) (T i k)) (b:((∑i,∑k,1/2*T i k)+V)/N<B):∃w,M.IsState w∧M.energy w<B:=by
 obtain ⟨χ,cχ,cs,z1,s,sy⟩:=bump
 --> χ : Cf → ℝ;  cχ : ContDiff ℝ (↑⊤) χ;  cs : HasCompactSupport χ;  z1 : χ 0 = 1
 --> s : ∀ (x : Cf), χ x ^ 2 ≤ 1;  sy : ∀ (x : Cf) (s : Equiv.Perm (Fin 32)), χ (x ∘ ⇑s) = χ x
 have c0:=cχ.continuous;have c1:=cχ.continuous_fderiv (by simp);have c2:=c.continuous;have c3:=c.continuous_fderiv (by simp)
 --> c0 : Continuous χ;  c1 : Continuous (fderiv ℝ χ);  c2 : Continuous u;  c3 : Continuous (fderiv ℝ u)
 obtain ⟨C,hC⟩:=c1.bounded_above_of_compact_support (cs.fderiv ℝ)
 --> C : ℝ;  hC : ∀ (x : Cf), ‖fderiv ℝ χ x‖ ≤ C
 obtain ⟨e,-,e0,el⟩:=exists_seq_strictAnti_tendsto' (zero_lt_one' ℝ)
 --> e : ℕ → ℝ;  e0 : ∀ (n : ℕ), e n ∈ Set.Ioo 0 1;  el : Tendsto e atTop (nhds 0)
 have l0 (x:Cf):Tendsto (fun m=>e m•x) atTop (nhds 0):=by simpa using el.smul_const x
 have l (x:Cf):Tendsto (fun m=>χ (e m•x)) atTop (nhds 1):=by
  rw [←z1];/-> ⊢ Tendsto (fun m => χ (e m • x)) atTop (nhds (χ 0)) -/ exact (c0.tendsto 0).comp (l0 x)
 have dc {f:ℕ→Cf→ℝ} {g b:Cf→ℝ} {v} (h:Has g v) (i:Integrable b) (m:∀n,AEStronglyMeasurable (f n)) (d:∀n x,‖f n x‖≤b x) (l:∀x,Tendsto (f · x) atTop (nhds (g x))):∃w:ℕ→ℝ,(∀n,Has (f n) (w n))∧Tendsto w atTop (nhds v):=
  ⟨_,fun n=>⟨i.mono' (m n) (.of_forall (d n)),rfl⟩,h.e ▸ tendsto_integral_of_dominated_convergence b m i (fun n=>.of_forall (d n)) (.of_forall l)⟩
 have A {g:Cf→ℝ} {v} (h:Has g v):=dc (f:=fun m x=>χ (e m•x)^2*g x) h h.i.norm (fun m=>(Continuous.aestronglyMeasurable (by fun_prop)).mul h.i.1) (fun m x=>by rw [norm_mul,norm_of_nonneg (sq_nonneg _)];exact mul_le_of_le_one_left (norm_nonneg _) (s _)) (fun x=>by simpa using ((l x).pow 2).mul_const (g x))
 --> A : ∀ {g : Cf → ℝ} {v : ℝ}, Has g v → ∃ w, (∀ (n : ℕ), Has (fun x => χ (e n • x) ^ 2 * g x) (w n)) ∧ Tendsto w atTop (nhds v)
 obtain ⟨N',hn,ln⟩:=A n
 --> N' : ℕ → ℝ;  hn : ∀ (n : ℕ), Has (fun x => χ (e n • x) ^ 2 * u x ^ 2) (N' n)
 --> ln : Tendsto N' atTop (nhds N)
 obtain ⟨V',hv,lv⟩:=A v
 --> V' : ℕ → ℝ;  hv : ∀ (n : ℕ), Has (fun x => χ (e n • x) ^ 2 * (M.potential x * u x ^ 2)) (V' n)
 --> lv : Tendsto V' atTop (nhds V)
 have D i k:=dc (f:=fun m x=>(χ (e m•x)*fderiv ℝ u x (ev i k)+e m*fderiv ℝ χ (e m•x) (ev i k)*u x)^2) (t i k) (((t i k).mul 2).add (n.mul (2*(C*‖ev i k‖)^2))).i (fun m=>Continuous.aestronglyMeasurable (by fun_prop)) (fun m x=>by
  --> i : Fin 32;  k : Fin 3;  m : ℕ;  x : Cf
  --> ⊢ ‖(χ (e m • x) * (fderiv ℝ u x) (ev i k) + e m * (fderiv ℝ χ (e m • x)) (ev i k) * u x) ^ 2‖ ≤ 2 * (fderiv ℝ u x) (ev i k) ^ 2 + 2 * (C * ‖ev i k‖) ^ 2 * u x ^ 2
  rw [norm_of_nonneg (sq_nonneg _)]
  --> ⊢ (χ (e m • x) * (fderiv ℝ u x) (ev i k) + e m * (fderiv ℝ χ (e m • x)) (ev i k) * u x) ^ 2 ≤ 2 * (fderiv ℝ u x) (ev i k) ^ 2 + 2 * (C * ‖ev i k‖) ^ 2 * u x ^ 2
  have a:‖e m*fderiv ℝ χ (e m•x) (ev i k)‖≤C*‖ev i k‖:=by
   rw [norm_mul,norm_of_nonneg (e0 m).1.le]
   --> ⊢ e m * ‖(fderiv ℝ χ (e m • x)) (ev i k)‖ ≤ C * ‖ev i k‖
   exact (mul_le_of_le_one_left (norm_nonneg _) (e0 m).2.le).trans (ContinuousLinearMap.le_of_opNorm_le _ (hC _) _)
  have b:=pow_le_pow_left₀ (norm_nonneg _) a 2
  --> b : ‖e m * (fderiv ℝ χ (e m • x)) (ev i k)‖ ^ 2 ≤ (C * ‖ev i k‖) ^ 2
  rw [norm_eq_abs,sq_abs] at b
  --> b : (e m * (fderiv ℝ χ (e m • x)) (ev i k)) ^ 2 ≤ (C * ‖ev i k‖) ^ 2
  linear_combination 2*u x^2*b+2*fderiv ℝ u x (ev i k)^2*s (e m•x)+sq_nonneg (χ (e m•x)*fderiv ℝ u x (ev i k)-e m*fderiv ℝ χ (e m•x) (ev i k)*u x)) (fun x=>by
  --> i : Fin 32;  k : Fin 3;  x : Cf
  --> ⊢ Tendsto (fun x_1 => (χ (e x_1 • x) * (fderiv ℝ u x) (ev i k) + e x_1 * (fderiv ℝ χ (e x_1 • x)) (ev i k) * u x) ^ 2) atTop (nhds ((fderiv ℝ u x) (ev i k) ^ 2))
  simpa using (((l x).mul_const (fderiv ℝ u x (ev i k))).add ((el.mul (((c1.clm_apply (continuous_const (y:=ev i k))).tendsto 0).comp (l0 x))).mul_const (u x))).pow 2)
 --> D : ∀ (i : Fin 32) (k : Fin 3), ∃ w, (∀ (n : ℕ), Has (fun x => (χ (e n • x) * (fderiv ℝ u x) (ev i k) + e n * (fderiv ℝ χ (e n • x)) (ev i k) * u x) ^ 2) (w n)) ∧ Tendsto w atTop (nhds (T i k))
 choose T' ht lt using D
 --> T' : Fin 32 → Fin 3 → ℕ → ℝ
 --> ht : ∀ (i : Fin 32) (k : Fin 3) (n : ℕ), Has (fun x => (χ (e n • x) * (fderiv ℝ u x) (ev i k) + e n * (fderiv ℝ χ (e n • x)) (ev i k) * u x) ^ 2) (T' i k n)
 --> lt : ∀ (i : Fin 32) (k : Fin 3), Tendsto (T' i k) atTop (nhds (T i k))
 have L:=((tendsto_finset_sum univ fun i _=>tendsto_finset_sum univ fun k _=>(lt i k).const_mul (1/2)).add lv).div ln N0.ne'
 --> L : Tendsto ((fun x => ∑ c, ∑ c_1, 1 / 2 * T' c c_1 x + V' x) / N') atTop (nhds ((∑ c, ∑ c_1, 1 / 2 * T c c_1 + V) / N))
 obtain ⟨m,m1,m2⟩:=((L.eventually_lt_const b).and (ln.eventually_const_lt N0)).exists
 --> m : ℕ;  m1 : ((fun x => ∑ c, ∑ c_1, 1 / 2 * T' c c_1 x + V' x) / N') m < B;  m2 : 0 < N' m
 obtain ⟨a,ha⟩:∃a:ℝ,a^2=(N' m)⁻¹:=⟨_,sq_sqrt (by positivity)⟩
 refine ⟨fun x=>a*(χ (e m•x)*u x),⟨by fun_prop,((cs.comp_smul (e0 m).1.ne').mul_right).mul_left,?_,?_⟩,?_⟩
 --> ⊢ M.Allowed fun x => a * (χ (e m • x) * u x)
 · intro i j h k x
   --> i j : Fin 32;  h : i ≠ j;  k : ↑i < 16 ↔ ↑j < 16;  x : Fin 32 → Space
   --> ⊢ (fun x => a * (χ (e m • x) * u x)) (x ∘ ⇑(Equiv.swap i j)) = -(fun x => a * (χ (e m • x) * u x)) x
   dsimp only
   --> ⊢ a * (χ (e m • x ∘ ⇑(Equiv.swap i j)) * u (x ∘ ⇑(Equiv.swap i j))) = -(a * (χ (e m • x) * u x))
   rw [p i j h k x,show χ (e m•(x∘Equiv.swap i j))=χ (e m•x) from sy (e m•x) _];/-> ⊢ a * (χ (e m • x) * -u x) = -(a * (χ (e m • x) * u x)) -/ ring
 --> ⊢ ∫ (x : Fin 32 → Space), (fun x => a * (χ (e m • x) * u x)) x ^ 2 = 1
 · exact (((hn m).mul (a^2)).to (fun x=>by ring) (by rw [ha];field_simp)).e
 --> ⊢ (M.energy fun x => a * (χ (e m • x) * u x)) < B
 have d x w:fderiv ℝ (fun x=>a*(χ (e m•x)*u x)) x w=a*(χ (e m•x)*fderiv ℝ u x w+e m*fderiv ℝ χ (e m•x) w*u x):=by
  have h:HasFDerivAt (fun x=>a*(χ (e m•x)*u x)) _ x:=(((cχ.differentiable (by simp) _).hasFDerivAt.comp x ((hasFDerivAt_id (𝕜:=ℝ) x).const_smul (e m))).mul (c.differentiable (by simp) x).hasFDerivAt).const_mul a
  --> h : HasFDerivAt (fun x => a * (χ (e m • x) * u x)) (a • ((χ ∘ (e m • id)) x • fderiv ℝ u x + u x • fderiv ℝ χ ((e m • id) x) ∘SL (e m • ContinuousLinearMap.id ℝ Cf))) x
  rw [h.fderiv];simp;/-> ⊢ a * (χ (e m • x) * (fderiv ℝ u x) w) + a * (u x * (e m * (fderiv ℝ χ (e m • x)) w)) = … -/ ring
 refine lt_of_eq_of_lt ?_ m1
 --> ⊢ (M.energy fun x => a * (χ (e m • x) * u x)) = ((fun x => ∑ c, ∑ c_1, 1 / 2 * T' c c_1 x + V' x) / N') m
 rw [ene]
 --> ⊢ ∫ (x : Fin 32 → Space), ∑ i, ∑ k, 1 / 2 * (fderiv ℝ (fun x => a * (χ (e m • x) * u x)) x) (ev i k) ^ 2 + M.potential x * (a * (χ (e m • x) * u x)) ^ 2 = …
 refine ((((hsum univ fun i _=>hsum univ fun k _=>(ht i k m).mul (1/2)).add (hv m)).mul (a^2)).to (fun x=>?_) (by rw [ha];exact inv_mul_eq_div _ _)).e
 --> x : Cf
 --> ⊢ a ^ 2 * (∑ i, ∑ i_1, 1 / 2 * (χ (e m • x) * (fderiv ℝ u x) (ev i i_1) + e m * (fderiv ℝ χ (e m • x)) (ev i i_1) * u x) ^ 2 + χ (e m • x) ^ 2 * (M.potential x * u x ^ 2)) = …
 simp only [d,mul_pow,←mul_sum];/-> ⊢ a ^ 2 * (1 / 2 * ∑ i, ∑ i_1, … + …) = 1 / 2 * (a ^ 2 * ∑ i, ∑ i_1, (χ (e m • x) * (fderiv ℝ u x) (ev i i_1) + e m * (fderiv ℝ χ (e m • x)) (ev i i_1) * u x) ^ 2) + M.potential x * (a ^ 2 * (χ (e m • x) ^ 2 * u x ^ 2)) -/ ring
abbrev Pm:=Equiv.Perm (Fin 32)
abbrev same (i j:Fin 32):Prop:=i.val<16↔j.val<16
def good (s:Pm):Prop:=∀i,same (s i) i
open Classical in
@[irreducible] def sg (s:Pm):ℝ:=if good s then ((s.sign:ℤ):ℝ) else 0
@[irreducible] def AP:Finset Pm:=Classical.choose (show ∃t:Finset Pm,∀s,s∈t from ⟨univ,mem_univ⟩)
lemma mAP (s):s∈AP:=by unfold AP;/-> ⊢ s ∈ Classical.choose AP._proof_1 -/ exact Classical.choose_spec (p:=fun t:Finset Pm=>∀s,s∈t) _ _
lemma sgg {s} (h:sg s≠0):good s:=by by_contra k;/-> k : ¬good s  ⊢ False -/ simp [sg,k] at h
lemma sgs (s) {i j} (n:i≠j) (h:same i j):sg (s*Equiv.swap i j)= -sg s:=by
 have e:good (s*Equiv.swap i j)↔good s:=by
  simp only [good,same,Equiv.Perm.mul_apply] at *
  --> h : ↑i < 16 ↔ ↑j < 16
  --> ⊢ (∀ (i_1 : Fin 32), ↑(s ((Equiv.swap i j) i_1)) < 16 ↔ ↑i_1 < 16) ↔ ∀ (i : Fin 32), ↑(s i) < 16 ↔ ↑i < 16
  constructor <;> intro g k <;> have:=g (Equiv.swap i j k) <;> grind
 by_cases g:good s <;> simp [sg,e,g,n]
def NP:=∑s∈AP,sg s^2
lemma NP0:0<NP:=sum_pos' (fun _ _=>sq_nonneg _) ⟨1,mAP _,by simp [sg,good,same]⟩
def sl (f:Fin 32→Fin 32→ℝ):=∑s∈AP,sg s*∏i,f (s i) i
def dl (i j:Fin 32):ℝ:=if i.val%16=j.val%16 then 1 else 0
lemma sl2 (f) (w:ℝ):∑s∈AP,∑t∈AP,sg s*sg t*(w*∏i,(f (s i) i*f (t i) i))=w*sl f^2:=by
 rw [sl,sq,sum_mul_sum];simp only [mul_sum,prod_mul_distrib];sc;/-> x✝³ : Pm;  x✝² : x✝³ ∈ AP;  x✝¹ : Pm;  x✝ : x✝¹ ∈ AP  ⊢ sg x✝³ * sg x✝¹ * (w * ((∏ x, f (x✝³ x) x) * ∏ x, f (x✝¹ x) x)) = w * ((sg x✝³ * ∏ i, f (x✝³ i) i) * (sg x✝¹ * ∏ i, f (x✝¹ i) i)) -/ ring
lemma agree {s t:Pm} {i j} (h:∀k,k≠i→k≠j→s k=t k):t=s∨t=s*Equiv.swap i j:=by
 have a k:t k=s i∨t k=s j∨t k=s k:=by
  obtain ⟨l,e⟩:=s.surjective (t k)
  --> l : Fin 32;  e : s l = t k
  have:=h l;have:=t.injective.eq_iff (a:=l) (b:=k);/-> this✝ : l ≠ i → l ≠ j → s l = t l;  this : t l = t k ↔ l = k -/ grind
 have:=a i;have:=a j;have:=t.injective.eq_iff (a:=i) (b:=j)
 --> this✝¹ : t i = s i ∨ t i = s j ∨ t i = s i;  this✝ : t j = s i ∨ t j = s j ∨ t j = s j
 --> this : t i = t j ↔ i = j
 by_cases e:t i=s i
 --> e : t i = s i
 · left;refine Equiv.ext fun k=>?_;have:=h k;clear a h;/-> k : Fin 32;  this : k ≠ i → k ≠ j → s k = t k  ⊢ t k = s k -/ grind
 --> e : ¬t i = s i
 · right;refine Equiv.ext fun k=>?_;have:=h k;rw [Equiv.Perm.mul_apply];clear a h;/-> k : Fin 32;  this : k ≠ i → k ≠ j → s k = t k  ⊢ t k = s ((Equiv.swap i j) k) -/ grind
lemma dlp {n} {s t:Pm} {a:Fin n→Fin 32} {v:ℝ} (h:sg s*sg t*(v*∏k,dl (s (a k)) (t (a k)))≠0) (k):s (a k)=t (a k):=by
 simp only [mul_ne_zero_iff,prod_ne_zero_iff] at h
 --> h : (sg s ≠ 0 ∧ sg t ≠ 0) ∧ v ≠ 0 ∧ ∀ a_1 ∈ univ, dl (s (a a_1)) (t (a a_1)) ≠ 0
 have x:=sgg h.1.1 (a k);have y:=sgg h.1.2 (a k);have z:=h.2.2 k (mem_univ _)
 --> x : same (s (a k)) (a k);  y : same (t (a k)) (a k);  z : dl (s (a k)) (t (a k)) ≠ 0
 simp [dl] at z;unfold same at x y;/-> x : ↑(s (a k)) < 16 ↔ ↑(a k) < 16;  y : ↑(t (a k)) < 16 ↔ ↑(a k) < 16;  z : ↑(s (a k)) % 16 = ↑(t (a k)) % 16 -/ omega
section
variable {o:Fin 32→Space→ℝ} (O:∀a b,Has (fun x=>o a x*o b x) (dl a b))
include O
lemma sc1 (i:Fin 32) (g:Fin 32→Space→ℝ) (w:Space→ℝ) {v:Fin 32→Fin 32→ℝ} (h:∀a b,Has (fun x=>w x*(g a x*g b x)) (v a b)):Has (fun x:Cf=>w (x i)*sl (fun a k=>if k=i then g a (x k) else o a (x k))^2) (∑s∈AP,sg s^2*v (s i) (s i)):=by
 refine (hsum AP fun s _=>hsum AP fun t _=>(one i (fun k=>O (s k) (t k)) (h (s i) (t i))).mul (sg s*sg t)).to (fun x=>?_) (sum_congr rfl fun s _=>?_)
 --> x : Fin (31 + 1) → Space
 --> ⊢ ∑ i_1 ∈ AP, ∑ i_2 ∈ AP, sg i_1 * sg i_2 * (w (x i) * (g (i_1 i) (x i) * g (i_2 i) (x i)) * ∏ k, o (i_1 (i.succAbove k)) (x (i.succAbove k)) * o (i_2 (i.succAbove k)) (x (i.succAbove k))) = …
 · rw [←sl2];sc;rw [Fin.prod_univ_succAbove _ i];/-> x✝³ : Pm;  x✝² : x✝³ ∈ AP;  x✝¹ : Pm;  x✝ : x✝¹ ∈ AP  ⊢ (long) -/ simp only [Fin.succAbove_ne,if_true,if_false,mul_assoc]
 --> s : Pm;  x✝ : s ∈ AP
 --> ⊢ ∑ i_1 ∈ AP, sg s * sg i_1 * (v (s i) (i_1 i) * ∏ k, dl (s (i.succAbove k)) (i_1 (i.succAbove k))) = sg s ^ 2 * v (s i) (s i)
 rw [sum_eq_single_of_mem s (mAP _)]
 --> ⊢ sg s * sg s * (v (s i) (s i) * ∏ k, dl (s (i.succAbove k)) (s (i.succAbove k))) = sg s ^ 2 * v (s i) (s i)
 · simp [dl,sq]
 --> ⊢ ∀ b ∈ AP, b ≠ s → sg s * sg b * (v (s i) (b i) * ∏ k, dl (s (i.succAbove k)) (b (i.succAbove k))) = 0
 intro t _ n;by_contra z
 --> t : Pm;  a✝ : t ∈ AP;  n : t ≠ s
 --> z : ¬sg s * sg t * (v (s i) (t i) * ∏ k, dl (s (i.succAbove k)) (t (i.succAbove k))) = 0  ⊢ False
 have e:=dlp z
 --> e : ∀ (k : Fin 31), s (i.succAbove k) = t (i.succAbove k)
 rcases agree (s:=s) (t:=t) (i:=i) (j:=i) (fun k a _=>by obtain ⟨k,rfl⟩:=Fin.exists_succAbove_eq a;exact e k) with a|a
 --> a : t = s
 · exact n a
 --> a : t = s * Equiv.swap i i
 · rw [Equiv.swap_self] at a;/-> a : t = s * Equiv.refl (Fin 32) -/ exact n a
lemma sc2 (i j:Fin 32) (n:j≠i) {v:Fin 32→Fin 32→Fin 32→Fin 32→ℝ} (h:∀a b c d,Has (fun x:Space×Space=>o a x.1*o b x.1*(o c x.2*o d x.2)/‖x.1-x.2‖) (v a b c d)):Has (fun x:Cf=>1/‖x i-x j‖*sl (fun a k=>o a (x k))^2) (∑s∈AP,sg s^2*(v (s i) (s i) (s j) (s j)-if same (s i) (s j) then v (s i) (s j) (s j) (s i) else 0)):=by
 obtain ⟨l,L⟩:=Fin.exists_succAbove_eq n
 --> l : Fin 31;  L : i.succAbove l = j
 refine (hsum AP fun s _=>hsum AP fun t _=>(two i l (fun k=>O (s k) (t k)) (h (s i) (t i) (s j) (t j))).mul (sg s*sg t)).to (fun x=>?_) (sum_congr rfl fun s _=>?_)
 --> x : Fin (30 + 2) → Space
 --> ⊢ ∑ i_1 ∈ AP, ∑ i_2 ∈ AP, sg i_1 * sg i_2 * (o (i_1 i) (x i, x (i.succAbove l)).1 * o (i_2 i) (x i, x (i.succAbove l)).1 * (o (i_1 j) (x i, x (i.succAbove l)).2 * o (i_2 j) (x i, x (i.succAbove l)).2) / ‖(x i, x (i.succAbove l)).1 - (x i, x (i.succAbove l)).2‖ * ∏ k, o (i_1 (i.succAbove (l.succAbove k))) (x (i.succAbove (l.succAbove k))) * o (i_2 (i.succAbove (l.succAbove k))) (x (i.succAbove (l.succAbove k)))) = …
 · rw [←sl2];sc;rw [Fin.prod_univ_succAbove _ i,Fin.prod_univ_succAbove _ l];simp only [L];ring
 --> s : Pm;  x✝ : s ∈ AP
 --> ⊢ ∑ i_1 ∈ AP, sg s * sg i_1 * (v (s i) (i_1 i) (s j) (i_1 j) * ∏ k, dl (s (i.succAbove (l.succAbove k))) (i_1 (i.succAbove (l.succAbove k)))) = …
 by_cases z:sg s=0
 --> z : sg s = 0
 · simp [z]
 --> z : ¬sg s = 0
 have g:=sgg z
 --> g : good s
 have q k:Equiv.swap i j (i.succAbove (l.succAbove k))=i.succAbove (l.succAbove k):=Equiv.swap_apply_of_ne_of_ne (by simp) (by simp [←L])
 rw [sum_eq_add_of_mem s (s*Equiv.swap i j) (mAP _) (mAP _) (by simp [n.symm])]
 --> ⊢ sg s * sg s * (v (s i) (s i) (s j) (s j) * ∏ k, dl (s (i.succAbove (l.succAbove k))) (s (i.succAbove (l.succAbove k)))) + sg s * sg (s * Equiv.swap i j) * (v (s i) ((s * Equiv.swap i j) i) (s j) ((s * Equiv.swap i j) j) * ∏ k, dl (s (i.succAbove (l.succAbove k))) ((s * Equiv.swap i j) (i.succAbove (l.succAbove k)))) = …
 · simp only [Equiv.Perm.mul_apply,q,dl,if_true,prod_const_one,Equiv.swap_apply_left,Equiv.swap_apply_right]
   --> ⊢ sg s * sg s * (v (s i) (s i) (s j) (s j) * 1) + sg s * sg (s * Equiv.swap i j) * (v (s i) (s j) (s j) (s i) * 1) = …
   split_ifs with a
   --> a : same (s i) (s j)  ⊢ … = sg s ^ 2 * (v (s i) (s i) (s j) (s j) - v (s i) (s j) (s j) (s i))
   · rw [sgs s n.symm ((g i).symm.trans (a.trans (g j)))];/-> ⊢ … + sg s * -sg s * (v (s i) (s j) (s j) (s i) * 1) = … -/ ring
   --> a : ¬same (s i) (s j)  ⊢ … = sg s ^ 2 * (v (s i) (s i) (s j) (s j) - 0)
   have:sg (s*Equiv.swap i j)=0:=by
    by_contra b;have c:=sgg b i
    --> b : ¬sg (s * Equiv.swap i j) = 0;  c : same ((s * Equiv.swap i j) i) i  ⊢ False
    rw [Equiv.Perm.mul_apply,Equiv.swap_apply_left] at c;/-> c : same (s j) i -/ exact a ((g i).trans c.symm)
   rw [this];/-> ⊢ … + sg s * 0 * (v (s i) (s j) (s j) (s i) * 1) = … -/ ring
 --> ⊢ ∀ c ∈ AP, c ≠ s ∧ c ≠ s * Equiv.swap i j → sg s * sg c * (v (s i) (c i) (s j) (c j) * ∏ k, dl (s (i.succAbove (l.succAbove k))) (c (i.succAbove (l.succAbove k)))) = 0
 intro t _ n;by_contra z
 --> t : Pm;  a✝ : t ∈ AP;  n : t ≠ s ∧ t ≠ s * Equiv.swap i j
 --> z : ¬sg s * sg t * (v (s i) (t i) (s j) (t j) * ∏ k, dl (s (i.succAbove (l.succAbove k))) (t (i.succAbove (l.succAbove k)))) = 0
 --> ⊢ False
 have e:=dlp z
 --> e : ∀ (k : Fin 30), s (i.succAbove (l.succAbove k)) = t (i.succAbove (l.succAbove k))
 refine (agree (fun k a b=>?_)).elim n.1 n.2
 --> k : Fin 32;  a : k ≠ i;  b : k ≠ j  ⊢ s k = t k
 obtain ⟨k,rfl⟩:=Fin.exists_succAbove_eq a
 --> k : Fin 31;  a : i.succAbove k ≠ i;  b : i.succAbove k ≠ j  ⊢ s (i.succAbove k) = t (i.succAbove k)
 obtain ⟨k,rfl⟩:=Fin.exists_succAbove_eq (show k≠l by rintro rfl;/-> L : i.succAbove k = j;  q : ∀ (k_1 : Fin 30), (Equiv.swap i j) (i.succAbove (k.succAbove k_1)) = i.succAbove (k.succAbove k_1);  z : ¬sg s * sg t * (v (s i) (t i) (s j) (t j) * ∏ k_1, dl (s (i.succAbove (k.succAbove k_1))) (t (i.succAbove (k.succAbove k_1)))) = 0;  e : ∀ (k_1 : Fin 30), s (i.succAbove (k.succAbove k_1)) = t (i.succAbove (k.succAbove k_1))  ⊢ False -/ exact b L)
 --> k : Fin 30;  a : i.succAbove (l.succAbove k) ≠ i;  b : i.succAbove (l.succAbove k) ≠ j
 --> ⊢ s (i.succAbove (l.succAbove k)) = t (i.succAbove (l.succAbove k))
 exact e k
end
lemma av (v:Fin 32→ℝ):∑i,∑s∈AP,sg s^2*v (s i)=NP*∑i,v i:=by
 rw [sum_comm,NP,sum_mul];sc;/-> x✝¹ : Pm;  x✝ : x✝¹ ∈ AP  ⊢ ∑ x, sg x✝¹ ^ 2 * v (x✝¹ x) = sg x✝¹ ^ 2 * ∑ i, v i -/ rw [←mul_sum,Equiv.sum_comp]
lemma av2 (v:Fin 32→Fin 32→ℝ) (h:∀i j,v i j=v j i) (z:∀i,v i i=0):∑i,∑j∈Iio i,∑s∈AP,sg s^2*v (s i) (s j)=NP*((∑i,∑j,v i j)/2):=by
 simp only [sum_comm (t:=AP)];rw [NP,sum_mul];refine sum_congr rfl fun s _=>?_
 --> s : Pm;  x✝ : s ∈ AP
 --> ⊢ ∑ x, ∑ x_1 < x, sg s ^ 2 * v (s x) (s x_1) = sg s ^ 2 * ((∑ i, ∑ j, v i j) / 2)
 have t:=tri (fun i j=>v (s i) (s j)) fun _ _=>h _ _
 --> t : ∑ i, ∑ j, v (s i) (s j) = 2 * ∑ i, ∑ j < i, v (s i) (s j) + ∑ i, v (s i) (s i)
 simp only [z,sum_const_zero,Equiv.sum_comp s (v _),Equiv.sum_comp s fun i=>∑j,v i j] at t
 --> t : ∑ i, ∑ j, v i j = 2 * ∑ i, ∑ j < i, v (s i) (s j) + 0
 simp only [←mul_sum,t];/-> ⊢ sg s ^ 2 * ∑ i, ∑ i_1 < i, v (s i) (s i_1) = sg s ^ 2 * ((2 * ∑ i, ∑ j < i, v (s i) (s j) + 0) / 2) -/ ring
def Y (a:ℕ):Space:=WithLp.toLp 2 fun k=>ce a k
def bas (a:ℕ):=ga (ex a) (Y a)
def orb (i:ℕ) (x):=∑a∈range 86,CC i a*bas a x
def dor (k:Fin 3) (i:ℕ) (x:Space):=∑a∈range 86,CC i a*(-2*ex a*(x k-Y a k)*bas a x)
def bi (S:ℕ→ℕ→ℝ) (u v:ℕ→ℝ):=∑a∈range 86,∑b∈range 86,u a*v b*S a b
lemma bim (u v f g:ℕ→ℝ) (w:ℝ):bi (fun a b=>w*(f a*g b)) u v=w*((∑a∈range 86,u a*f a)*∑a∈range 86,v a*g a):=by
 rw [sum_mul_sum];simp only [bi,mul_sum];sc;/-> x✝³ : ℕ;  x✝² : x✝³ ∈ range 86;  x✝¹ : ℕ;  x✝ : x✝¹ ∈ range 86  ⊢ u x✝³ * v x✝¹ * (w * (f x✝³ * g x✝¹)) = w * (u x✝³ * f x✝³ * (v x✝¹ * g x✝¹)) -/ ring
lemma hbi (F:Facts) {α:Type} [MeasureSpace α] {f:ℕ→α→ℝ} {w:α→ℝ} {S} (h:∀a b,0<ex a+ex b→Has (fun x=>w x*(f a x*f b x)) (S a b)) (i j):Has (fun x=>w x*((∑a∈range 86,CC i a*f a x)*∑a∈range 86,CC j a*f a x)) (bi S (CC i) (CC j)):=
 have p a (m:a∈range 86):=F.2.2.2.2.2.1.1 a (mem_range.1 m)
 (hsum _ fun a m=>hsum _ fun b n=>(h a b (add_pos (p a m) (p b n))).mul (CC i a*CC j b)).to (fun _=>bim ..) rfl
lemma SSe (a b):SS a b=ov (ex a) (ex b) (‖Y a-Y b‖^2):=by simp [SS,d2,ns,Y,sum_range]
lemma bis (u v):bi SS u v=bi SS v u:=by
 unfold bi;rw [sum_comm];sc;simp only [SSe,ov];rw [norm_sub_rev];/-> x✝³ : ℕ;  x✝² : x✝³ ∈ range 86;  x✝¹ : ℕ;  x✝ : x✝¹ ∈ range 86  ⊢ u x✝¹ * v x✝³ * (√(π / (ex x✝¹ + ex x✝³)) ^ 3 * rexp (-(ex x✝¹ * ex x✝³ / (ex x✝¹ + ex x✝³)) * ‖Y x✝³ - Y x✝¹‖ ^ 2)) = v x✝³ * u x✝¹ * (√(π / (ex x✝³ + ex x✝¹)) ^ 3 * rexp (-(ex x✝³ * ex x✝¹ / (ex x✝³ + ex x✝¹)) * ‖Y x✝³ - Y x✝¹‖ ^ 2)) -/ ring_nf
lemma orth (F:Facts) {i j} (hi:i<16) (hj:j<16):bi SS (CC i) (CC j)=if i=j then 1 else 0:=by
 have P:=F.2.2.2.2.2.1.2
 --> P : ∀ i < 16, 0 < NN i
 have H i:i<16→∀j< i,bi SS (UU i) (UU j)=0:=by
  induction i using Nat.strong_induction_on with | _ i H=>
  --> H : ∀ m < i, m < 16 → ∀ j < m, bi SS (UU m) (UU j) = 0
  intro hi j hj
  --> hj✝ : j✝ < 16;  hi : i < 16;  hj : j < i
  let c:=fun k=>if k< i then bi SS (vv i) (UU k)/NN k else 0
  have e a:UU i a=vv i a-∑k∈range 16,c k*UU k a:=by rw [UU];/-> ⊢ (vv i a - ∑ j ∈ range 16, if j < i then ((∑ a ∈ range 86, ∑ b ∈ range 86, vv i a * UU j b * SS a b) / ∑ a ∈ range 86, ∑ b ∈ range 86, UU j a * UU j b * SS a b) * UU j a else 0) = … -/ simp only [c,bi,NN,ite_mul,zero_mul]
  have f:bi SS (UU i) (UU j)=bi SS (vv i) (UU j)-∑k∈range 16,c k*bi SS (UU k) (UU j):=by
   simp only [bi,e,sub_mul,sum_sub_distrib,sum_mul,mul_sum,sum_comm (t:=range 16),mul_assoc]
  rw [f,sum_eq_single_of_mem j (mem_range.2 (by omega))]
  --> ⊢ bi SS (vv i) (UU j) - c j * bi SS (UU j) (UU j) = 0
  · simp only [c,if_pos hj];/-> ⊢ bi SS (vv i) (UU j) - bi SS (vv i) (UU j) / NN j * bi SS (UU j) (UU j) = 0 -/ exact sub_eq_zero.2 (div_mul_cancel₀ _ (P j (by omega)).ne').symm
  --> ⊢ ∀ b ∈ range 16, b ≠ j → c b * bi SS (UU b) (UU j) = 0
  intro k _ n;by_cases l:k< i
  --> k : ℕ;  a✝ : k ∈ range 16;  n : k ≠ j;  l : k < i  ⊢ c k * bi SS (UU k) (UU j) = 0
  · rcases n.lt_or_gt with a|a
    --> a : k < j
    · rw [bis,H j hj (by omega) k a,mul_zero]
    --> a : j < k
    · rw [H k l (by omega) j a,mul_zero]
  --> k : ℕ;  a✝ : k ∈ range 16;  n : k ≠ j;  l : ¬k < i  ⊢ c k * bi SS (UU k) (UU j) = 0
  simp [c,l]
 have e:bi SS (CC i) (CC j)=bi SS (UU i) (UU j)/(√(NN i)*√(NN j)):=by simp only [bi,CC,sum_div];sc;/-> x✝² : x✝³ ∈ range 86;  x✝ : x✝¹ ∈ range 86  ⊢ UU i x✝³ / √(NN i) * (UU j x✝¹ / √(NN j)) * SS x✝³ x✝¹ = UU i x✝³ * UU j x✝¹ * SS x✝³ x✝¹ / (√(NN i) * √(NN j)) -/ ring
 rw [e];rcases lt_trichotomy i j with a|rfl|a
 --> a : i < j  ⊢ bi SS (UU i) (UU j) / (√(NN i) * √(NN j)) = if i = j then 1 else 0
 · rw [bis,H j hj i a];/-> ⊢ 0 / (√(NN i) * √(NN j)) = if i = j then 1 else 0 -/ simp [a.ne]
 --> hj : i < 16;  e : bi SS (CC i) (CC i) = bi SS (UU i) (UU i) / (√(NN i) * √(NN i))
 --> ⊢ bi SS (UU i) (UU i) / (√(NN i) * √(NN i)) = if i = i then 1 else 0
 · rw [mul_self_sqrt (P i hi).le,if_pos rfl];/-> ⊢ bi SS (UU i) (UU i) / NN i = 1 -/ exact div_self (P i hi).ne'
 --> a : j < i  ⊢ bi SS (UU i) (UU j) / (√(NN i) * √(NN j)) = if i = j then 1 else 0
 · simp [H i hi j a,a.ne']
def tr (S:ℕ→ℕ→ℝ):=∑a∈range 86,∑b∈range 86,PP a b*S a b
lemma trb (S):∑i∈range 16,bi S (CC i) (CC i)=tr S:=by simp only [bi,tr,PP,sum_mul,sum_comm (t:=range 16)]
lemma dbl (f:ℕ→ℝ):∑i:Fin 32,f (i.val%16)=2*∑i∈range 16,f i:=by
 rw [←sum_range fun i=>f (i%16)];simp [sum_range_succ];ring
def er (i j k l:ℕ):=bi (fun a b=>bi (GG a b) (CC k) (CC l)) (CC i) (CC j)
lemma hE (F:Facts) (i j k l):Has (fun x:Space×Space=>orb i x.1*orb j x.1*(orb k x.2*orb l x.2)/‖x.1-x.2‖) (er i j k l):=by
 refine (hbi F (f:=fun a (x:Space×Space)=>bas a x.1) (w:=fun x=>orb k x.2*orb l x.2/‖x.1-x.2‖) (fun a b h=>?_) i j).to (fun x=>by unfold orb;ring) rfl
 --> a b : ℕ;  h : 0 < ex a + ex b
 --> ⊢ Has (fun x => orb k x.2 * orb l x.2 / ‖x.1 - x.2‖ * (bas a x.1 * bas b x.1)) (bi (GG a b) (CC k) (CC l))
 refine (hbi F (f:=fun a (x:Space×Space)=>bas a x.2) (w:=fun x=>bas a x.1*bas b x.1/‖x.1-x.2‖) (fun c d g=>?_) k l).to (fun x=>by unfold orb;ring) rfl
 --> c d : ℕ;  g : 0 < ex c + ex d
 --> ⊢ Has (fun x => bas a x.1 * bas b x.1 / ‖x.1 - x.2‖ * (bas c x.2 * bas d x.2)) (GG a b c d)
 refine ((her h g (mid (ex a) (ex b) (Y a) (Y b)) (mid (ex c) (ex d) (Y c) (Y d))).mul (exp (-(ex a*ex b/(ex a+ex b))*‖Y a-Y b‖^2)*exp (-(ex c*ex d/(ex c+ex d))*‖Y c-Y d‖^2))).to (fun x=>by simp only [bas,gm h,gm g];ring) ?_
 --> ⊢ rexp (-(ex a * ex b / (ex a + ex b)) * ‖Y a - Y b‖ ^ 2) * rexp (-(ex c * ex d / (ex c + ex d)) * ‖Y c - Y d‖ ^ 2) * (√(π / (ex a + ex b)) ^ 3 * √(π / (ex c + ex d)) ^ 3 * bo ((ex a + ex b) * (ex c + ex d) / (ex a + ex b + (ex c + ex d))) (‖mid (ex a) (ex b) (Y a) (Y b) - mid (ex c) (ex d) (Y c) (Y d)‖ ^ 2)) = GG a b c d
 simp only [GG,SSe,ov,ns,sum_range,QQ,mid,Y,PiLp.sub_apply];ring
def JK (i j:Fin 32):=er (i.val%16) (i.val%16) (j.val%16) (j.val%16)-if same i j then er (i.val%16) (j.val%16) (j.val%16) (i.val%16) else 0
lemma JKs:(∑i,∑j,JK i j)/2=∑a∈range 86,∑b∈range 86,∑c∈range 86,∑d∈range 86,(2*PP a b*PP c d-PP a d*PP c b)*GG a b c d:=by
 have a (i:Fin 32) (f:ℕ→ℝ):(∑j,if same i j then f (j.val%16) else 0)=∑j∈range 16,f j:=by
  refine (sum_range fun j=>if (i.val<16↔j<16) then f (j%16) else 0).symm.trans ?_
  --> ⊢ (∑ i_1 ∈ range 32, if ↑i < 16 ↔ i_1 < 16 then f (i_1 % 16) else 0) = ∑ j ∈ range 16, f j
  by_cases h:i.val<16 <;> simp only [h,sum_range_succ] <;> simp
 let f:=fun i=>∑j∈range 16,(2*er i i j j-er i j j i)
 have b (i:Fin 32):∑j,JK i j=f (i.val%16):=by
  simp only [JK,f,sum_sub_distrib];/-> ⊢ (∑ x, er (↑i % 16) (↑i % 16) (↑x % 16) (↑x % 16) - ∑ x, if same i x then er (↑i % 16) (↑x % 16) (↑x % 16) (↑i % 16) else 0) = ∑ x ∈ range 16, 2 * er (↑i % 16) (↑i % 16) x x - ∑ x ∈ range 16, er (↑i % 16) x x (↑i % 16) -/ rw [a i fun j=>er _ j j _,dbl fun j=>er _ _ j j,mul_sum]
 simp only [b];rw [dbl,mul_div_cancel_left₀ _ two_ne_zero]
 --> ⊢ ∑ i ∈ range 16, f i = …
 have c a b c d:(2*PP a b*PP c d-PP a d*PP c b)*GG a b c d=∑i∈range 16,∑j∈range 16,(2*(CC i a*CC i b*(CC j c*CC j d*GG a b c d))-CC i a*CC j b*(CC j c*CC i d*GG a b c d)):=by
  rw [mul_assoc 2];simp only [PP,sum_mul_sum];simp only [mul_sum,←sum_sub_distrib,sum_mul];refine sum_congr rfl fun _ _=>sum_congr rfl fun _ _=>?_;/-> x✝² : x✝³ ∈ range 16;  x✝ : x✝¹ ∈ range 16  ⊢ (2 * (CC x✝³ a * CC x✝³ b * (CC x✝¹ c * CC x✝¹ d)) - CC x✝³ a * CC x✝³ d * (CC x✝¹ c * CC x✝¹ b)) * GG a b c d = 2 * (CC x✝³ a * CC x✝³ b * (CC x✝¹ c * CC x✝¹ d * GG a b c d)) - CC x✝³ a * CC x✝¹ b * (CC x✝¹ c * CC x✝³ d * GG a b c d) -/ ring
 simp only [c,f,er,bi,mul_sum,←sum_sub_distrib,sum_comm (s:=range 86) (t:=range 16)]
lemma dorb (i x k):fderiv ℝ (orb i) x (EuclideanSpace.single k 1)=dor k i x:=by
 have h:HasFDerivAt (orb i) _ x:=HasFDerivAt.fun_sum (u:=range 86) fun a _=>((((hasFDerivAt_id x).sub_const (Y a)).norm_sq.const_mul (-ex a)).exp).const_mul (CC i a)
 --> h : HasFDerivAt (orb i) (∑ i_1 ∈ range 86, CC i i_1 • rexp (-ex i_1 * ‖id x - Y i_1‖ ^ 2) • -ex i_1 • 2 • (innerSL ℝ) (id x - Y i_1) ∘SL ContinuousLinearMap.id ℝ Space) x
 rw [h.fderiv,ContinuousLinearMap.sum_apply,dor];sc
 --> x✝ : x✝¹ ∈ range 86
 --> ⊢ (CC i x✝¹ • rexp (-ex x✝¹ * ‖id x - Y x✝¹‖ ^ 2) • -ex x✝¹ • 2 • (innerSL ℝ) (id x - Y x✝¹) ∘SL ContinuousLinearMap.id ℝ Space) (EuclideanSpace.single k 1) = CC i x✝¹ * (-2 * ex x✝¹ * (x.ofLp k - (Y x✝¹).ofLp k) * bas x✝¹ x)
 simp [bas,ga,EuclideanSpace.inner_single_right,-mul_eq_mul_left_iff];/-> ⊢ CC i x✝¹ * (rexp (-(ex x✝¹ * ‖x - Y x✝¹‖ ^ 2)) * (ex x✝¹ * (2 * (x.ofLp k - (Y x✝¹).ofLp k)))) = CC i x✝¹ * (2 * ex x✝¹ * (x.ofLp k - (Y x✝¹).ofLp k) * rexp (-(ex x✝¹ * ‖x - Y x✝¹‖ ^ 2))) -/ ring
@[fun_prop] lemma corb (i):ContDiff ℝ (⊤:ℕ∞) (orb i):=
 ContDiff.sum fun a _=>contDiff_const.mul (contDiff_const.mul ((contDiff_id.sub contDiff_const).norm_sq ℝ)).exp
lemma GGs (a b c d):GG a b c d=GG c d a b:=by
 rw [GG,GG,mul_comm (SS a b),mul_comm (ex a+ex b),add_comm (ex a+ex b)]
 --> ⊢ SS c d * SS a b * bo ((ex c + ex d) * (ex a + ex b) / (ex c + ex d + (ex a + ex b))) (∑ k ∈ range 3, (QQ a b k - QQ c d k) ^ 2) = SS c d * SS a b * bo ((ex c + ex d) * (ex a + ex b) / (ex c + ex d + (ex a + ex b))) (∑ k ∈ range 3, (QQ c d k - QQ a b k) ^ 2)
 rw [sum_congr rfl fun k _=>show (QQ a b k-QQ c d k)^2=(QQ c d k-QQ a b k)^2 by ring]
lemma fa4s (a c):fa4 a c=fa4 c a:=by
 rw [fa4,fa4,sum_comm];refine sum_congr rfl fun b _=>sum_congr rfl fun d _=>?_
 --> b : ℕ;  x✝¹ : b ∈ range 86;  d : ℕ;  x✝ : d ∈ range 86
 --> ⊢ (2 * PP a d * PP c b - PP a b * PP c d) * GG a d c b = (2 * PP c b * PP a d - PP c d * PP a b) * GG c b a d
 rw [GGs a d c b];/-> ⊢ (2 * PP a d * PP c b - PP a b * PP c d) * GG c b a d = (2 * PP c b * PP a d - PP c d * PP a b) * GG c b a d -/ ring
lemma halfs (s:Finset ℕ) (f:ℕ→ℕ→ℝ) (h:∀a c,f a c=f c a):(∑a∈s,∑c∈s,if a<c then 2*f a c else if a=c then f a c else 0)=∑a∈s,∑c∈s,f a c:=by
 have k (g:ℕ→ℕ→ℝ) (e:∀a c,g a c+g c a=2*f a c):∑a∈s,∑c∈s,g a c=∑a∈s,∑c∈s,f a c:=by
  have q:∑a∈s,∑c∈s,(g a c+g c a)=2*∑a∈s,∑c∈s,f a c:=by simp only [e,mul_sum]
  simp only [sum_add_distrib] at q
  --> q : ∑ x ∈ s, ∑ x_1 ∈ s, g x x_1 + ∑ x ∈ s, ∑ x_1 ∈ s, g x_1 x = 2 * ∑ a ∈ s, ∑ c ∈ s, f a c
  linarith [sum_comm (s:=s) (t:=s) (f:=g)]
 refine k _ fun a c=>?_
 --> a c : ℕ
 --> ⊢ ((if a < c then 2 * f a c else if a = c then f a c else 0) + if c < a then 2 * f c a else if c = a then f c a else 0) = 2 * f a c
 have:=h a c
 --> this : f a c = f c a
 split_ifs <;> first | omega | linarith
lemma uppe:upp=en+tr TT-2*tr VV+(∑i,∑j,JK i j)/2:=by
 have e:(∑i,∑j,JK i j)/2=∑a∈range 86,∑c∈range 86,fa4 a c:=by
  rw [JKs];refine sum_congr rfl fun a _=>?_
  --> a : ℕ;  x✝ : a ∈ range 86
  --> ⊢ ∑ b ∈ range 86, ∑ c ∈ range 86, ∑ d ∈ range 86, (2 * PP a b * PP c d - PP a d * PP c b) * GG a b c d = ∑ c ∈ range 86, fa4 a c
  rw [sum_comm];refine sum_congr rfl fun c _=>?_
  --> c : ℕ;  x✝ : c ∈ range 86
  --> ⊢ ∑ x ∈ range 86, ∑ d ∈ range 86, (2 * PP a x * PP c d - PP a d * PP c x) * GG a x c d = fa4 a c
  rw [fa4]
 rw [e,tr,tr,upp,halfs _ _ fa4s]
lemma upper (F:Facts) {B} (b:upp<B):∃w,M.IsState w∧M.energy w<B:=by
 let o:=fun a:Fin 32=>orb (a.val%16)
 have O a b:Has (fun x=>o a x*o b x) (dl a b):=
  (hbi F (f:=bas) (w:=fun _=>1) (S:=SS) (fun a b h=>(hov h (Y a) (Y b)).to (fun _=>(one_mul _).symm) (SSe a b).symm) (a.val%16) (b.val%16)).to (fun _=>one_mul _) (orth F (by omega) (by omega))
 let u:=fun x:Cf=>sl fun a k=>o a (x k)
 have n:Has (fun x=>u x^2) NP:=by simpa only [ite_self,one_mul,mul_one,dl,if_true,u,NP] using sc1 O 0 o (fun _=>1) fun a b=>(O a b).mul 1
 let Q:=fun S (i:Fin 32)=>∑s∈AP,sg s^2*bi S (CC ((s i).val%16)) (CC ((s i).val%16))
 have q S:∑i,Q S i=NP*(2*tr S):=by rw [←trb,←dbl,←av]
 let W:=fun x=>∑c∈range 9,ZZ c/‖x-X c‖
 have v0 a b (h:0<ex a+ex b):Has (fun x=>W x*(bas a x*bas b x)) (VV a b):=by
  refine (hsum (range 9) fun c _=>(hnu h (mid (ex a) (ex b) (Y a) (Y b)) (X c)).mul (ZZ c*exp (-(ex a*ex b/(ex a+ex b))*‖Y a-Y b‖^2))).to (fun x=>by simp only [W,bas,gm h,sum_mul];sc;ring) ?_
  --> ⊢ ∑ i ∈ range 9, ZZ i * rexp (-(ex a * ex b / (ex a + ex b)) * ‖Y a - Y b‖ ^ 2) * (√(π / (ex a + ex b)) ^ 3 * bo (ex a + ex b) (‖mid (ex a) (ex b) (Y a) (Y b) - X i‖ ^ 2)) = VV a b
  unfold VV;sc;simp only [SSe,ov,ns,sum_range,QQ,mid,Y,X,PiLp.sub_apply];ring
 have v i:Has (fun x:Cf=>W (x i)*u x^2) (Q VV i):=by
  simpa only [ite_self] using sc1 O i o W fun a b=>hbi F v0 (a.val%16) (b.val%16)
 have w i j (m:j∈Iio i):Has (fun x:Cf=>1/‖x i-x j‖*u x^2) (∑s∈AP,sg s^2*JK (s i) (s j)):=sc2 O i j (mem_Iio.1 m).ne fun a b c d=>hE F (a.val%16) (b.val%16) (c.val%16) (d.val%16)
 let T:=fun (k:Fin 3) a b=>SS a b*(2*(ex a*ex b/(ex a+ex b))-4*(ex a*ex b/(ex a+ex b))^2*(ce a k-ce b k)^2)
 have t i k:Has (fun x=>fderiv ℝ u x (ev i k)^2) (Q (T k) i):=by
  refine (sc1 O i (fun a=>dor k (a.val%16)) (fun _=>1) fun a b=>hbi F (S:=T k) (fun a b h=>((hkin h (Y a) (Y b) k).mul 1).to (fun _=>rfl) (by rw [one_mul,←SSe];rfl)) (a.val%16) (b.val%16)).to (fun x=>?_) rfl
  --> x : Cf
  --> ⊢ 1 * (sl fun a k_1 => if k_1 = i then dor k (↑a % 16) (x k_1) else o a (x k_1)) ^ 2 = (fderiv ℝ u x) (ev i k) ^ 2
  have h:HasFDerivAt u _ x:=HasFDerivAt.fun_sum (u:=AP) fun s _=>(HasFDerivAt.finset_prod (u:=univ) fun j _=>((corb ((s j).val%16)).differentiable (by simp) (x j)).hasFDerivAt.comp x (hasFDerivAt_apply (𝕜:=ℝ) j x)).const_mul (sg s)
  --> h : HasFDerivAt u (∑ i ∈ AP, sg i • ∑ i_1, (∏ j ∈ univ.erase i_1, (fun a k => o a (x k)) (i j) j) • fderiv ℝ (orb (↑(i i_1) % 16)) (x i_1) ∘SL ContinuousLinearMap.proj i_1) x
  rw [one_mul,h.fderiv,ContinuousLinearMap.sum_apply,sl];refine congrArg (fun x:ℝ=>x^2) ?_;sc
  --> x✝¹ : Pm;  x✝ : x✝¹ ∈ AP
  --> ⊢ (sg x✝¹ * ∏ i_1, if i_1 = i then dor k (↑(x✝¹ i_1) % 16) (x i_1) else o (x✝¹ i_1) (x i_1)) = (sg x✝¹ • ∑ i, (∏ j ∈ univ.erase i, (fun a k => o a (x k)) (x✝¹ j) j) • fderiv ℝ (orb (↑(x✝¹ i) % 16)) (x i) ∘SL ContinuousLinearMap.proj i) (ev i k)
  rw [ContinuousLinearMap.smul_apply,ContinuousLinearMap.sum_apply,sum_eq_single_of_mem i (mem_univ _) (fun j _ h=>by simp [ev,h]),←prod_erase_mul _ _ (mem_univ i),prod_congr rfl fun j h=>if_neg (ne_of_mem_erase h)]
  --> ⊢ sg x✝¹ * ((∏ x_1 ∈ univ.erase i, o (x✝¹ x_1) (x x_1)) * if i = i then dor k (↑(x✝¹ i) % 16) (x i) else o (x✝¹ i) (x i)) = sg x✝¹ • (… • …) (ev i k)
  simp [ev,dorb,o]
 refine cut (u:=u) (by unfold u sl o;fun_prop) (fun i j h k x=>?_) n NP0 (((hsum univ fun i _=>(hsum _ (w i)).sub (v i)).add (n.mul en)).to (fun x=>by simp only [pot,W,add_mul,sum_mul,sub_mul]) rfl) t (lt_of_eq_of_lt ?_ b)
 --> i j : Fin 32;  h : i ≠ j;  k : ↑i < 16 ↔ ↑j < 16;  x : Fin 32 → Space
 --> ⊢ u (x ∘ ⇑(Equiv.swap i j)) = -u x
 · simp only [u,sl,←sum_neg_distrib]
   --> ⊢ ∑ x_1 ∈ AP, sg x_1 * ∏ x_2, o (x_1 x_2) ((x ∘ ⇑(Equiv.swap i j)) x_2) = ∑ x_1 ∈ AP, -(sg x_1 * ∏ x_2, o (x_1 x_2) (x x_2))
   refine sum_equiv (Equiv.mulRight (Equiv.swap i j)) (by simp [mAP]) fun s _=>?_
   --> s : Pm;  x✝ : s ∈ AP
   --> ⊢ sg s * ∏ x_1, o (s x_1) ((x ∘ ⇑(Equiv.swap i j)) x_1) = -(sg ((Equiv.mulRight (Equiv.swap i j)) s) * ∏ x_1, o (((Equiv.mulRight (Equiv.swap i j)) s) x_1) (x x_1))
   simp only [Equiv.coe_mulRight,sgs s h k]
   --> ⊢ sg s * ∏ x_1, o (s x_1) ((x ∘ ⇑(Equiv.swap i j)) x_1) = -(-sg s * ∏ x_1, o ((s * Equiv.swap i j) x_1) (x x_1))
   rw [←Equiv.prod_comp (Equiv.swap i j)];/-> ⊢ sg s * ∏ i_1, o (s ((Equiv.swap i j) i_1)) ((x ∘ ⇑(Equiv.swap i j)) ((Equiv.swap i j) i_1)) = … -/ simp
 --> ⊢ (∑ i, ∑ k, 1 / 2 * Q (T k) i + (∑ i, (∑ i_1 < i, ∑ s ∈ AP, sg s ^ 2 * JK (s i) (s i_1) - Q VV i) + en * NP)) / NP = upp
 have es a b c d:er a b c d=er c d a b:=by as_aux_lemma =>
  rw [←(hE F a b c d).e,←(hE F c d a b).e]
  --> ⊢ ∫ (x : Space × Space), orb a x.1 * orb b x.1 * (orb c x.2 * orb d x.2) / ‖x.1 - x.2‖ = ∫ (x : Space × Space), orb c x.1 * orb d x.1 * (orb a x.2 * orb b x.2) / ‖x.1 - x.2‖
  refine (integral_prod_swap _).symm.trans (integral_congr_ae (.of_forall fun x=>?_))
  --> x : Space × Space
  --> ⊢ (fun z => orb a z.swap.1 * orb b z.swap.1 * (orb c z.swap.2 * orb d z.swap.2) / ‖z.swap.1 - z.swap.2‖) x = (fun x => …) x
  simp only [Prod.swap,norm_sub_rev x.2];/-> ⊢ orb a x.2 * orb b x.2 * (orb c x.1 * orb d x.1) / ‖x.1 - x.2‖ = … -/ ring
 have e:∑k,tr (T k)=tr TT:=by
  unfold tr;rw [sum_comm];sc;rw [sum_comm];sc;/-> x✝³ : ℕ;  x✝² : x✝³ ∈ range 86;  x✝¹ : ℕ;  x✝ : x✝¹ ∈ range 86  ⊢ ∑ x, PP x✝³ x✝¹ * T x x✝³ x✝¹ = PP x✝³ x✝¹ * TT x✝³ x✝¹ -/ simp only [TT,T,sum_range,mul_sum]
 rw [sum_sub_distrib,av2 JK (fun i j=>congrArg₂ (fun a b:ℝ=>a-b) (es ..) (if_congr Iff.comm (es ..) rfl)) (by simp [JK,same]),sum_comm (f:=fun i k=>1/2*Q (T k) i),div_eq_iff NP0.ne']
 --> ⊢ ∑ y, ∑ x, 1 / 2 * Q (T y) x + (NP * ((∑ i, ∑ j, JK i j) / 2) - ∑ x, Q VV x + en * NP) = upp * NP
 simp only [←mul_sum,q,e];rw [uppe];generalize tr TT=x1;generalize tr VV=x2;generalize (∑i,∑j,JK i j)=x3;generalize en=x4;generalize NP=x5;/-> x1 x2 x3 x4 x5 : ℝ  ⊢ 1 / 2 * (x5 * (2 * x1)) + (x5 * (x3 / 2) - x5 * (2 * x2) + x4 * x5) = (x4 + x1 - 2 * x2 + x3 / 2) * x5 -/ as_aux_lemma => ring
theorem main : Facts → Claim (-475.634573) ∧ ¬Claim (-207.01067) := by
 intro F
 --> F : Facts
 obtain ⟨l,u⟩:=F.2.2.2.2.2.2.1
 --> l : -475.634573 ≤ low;  u : upp < -207.01067
 obtain ⟨w,h,e⟩:=upper F u
 --> w : (Fin 32 → Space) → ℝ;  h : M.IsState w;  e : M.energy w < -207.01067
 have b:low∈lowerBounds (M.energy '' {v | M.IsState v}):=by
  rintro _ ⟨v,k,rfl⟩;/-> v : (Fin 32 → Space) → ℝ;  k : v ∈ {v | M.IsState v}  ⊢ low ≤ M.energy v -/ exact lower F k
 exact ⟨le_trans l (le_csInf ⟨_,w,h,rfl⟩ b),not_le.2 (lt_of_le_of_lt (csInf_le ⟨_,b⟩ ⟨w,h,rfl⟩) e)⟩
```
